# Anderson impurity in a metal: bounds proved in Lean

## Problem

I want a rigorous lower bound on the energy of a magnetic impurity in a metal, in Anderson's model, in the regime where the Kondo effect screens its spin. The metal is a chain of L sites with H₀ = −Σᵢ,σ (c†ᵢσ cᵢ₊₁σ + c†ᵢ₊₁σ cᵢσ), and the impurity is one more orbital d at its end. The full Hamiltonian is H = H₀ + ε (n↑ + n↓) + U n↑ n↓ − V Σσ (d†σ c₁σ + c†₁σ dσ), where nσ = d†σ dσ, with ε = −0.8, U = 2 and V = 0.5 in units of the hopping. The Fermi level is zero, so the number of electrons is free. The quantity is the ground-state energy of H minus that of H₀, in the limit of large L, so it is a finite difference between two energies that grow without limit. The known value, from my own DMRG calculation, is -0.992553.

## Result

The exact value is between -0.99255302638126982715927353 and -0.99255302638126982715197445. The bounds differ by 7.4e-21 of the size of the lower one. The known value quoted above is only approximate.

## The claim in Lean 4

```lean
import Mathlib

open scoped Matrix

/-- The energy of one electron on the impurity. -/
noncomputable def level : ℝ := -0.8

/-- The repulsion of two electrons on the impurity. -/
noncomputable def repulsion : ℝ := 2

/-- The hopping between the impurity and the metal's first site. -/
noncomputable def hybridization : ℝ := 0.5

/-- Operators on electrons at the sites `Λ`. A basis state is the set of occupied pairs
(site, spin). -/
abbrev Operator (Λ : Type) := Matrix (Finset (Λ × Fin 2)) (Finset (Λ × Fin 2)) ℝ

/-- Removes an electron of spin `σ` from site `x`, with a sign for each electron before it. -/
noncomputable def annihilate {Λ : Type} [LinearOrder Λ] (x : Λ) (σ : Fin 2) : Operator Λ :=
  .of fun s t =>
    if (x, σ) ∉ s ∧ t = insert (x, σ) s then
      (-1) ^ (s.filter fun m => toLex m < toLex (x, σ)).card
    else 0

/-- The number of electrons of spin `σ` at site `x`. -/
noncomputable def number {Λ : Type} [Fintype Λ] [LinearOrder Λ] (x : Λ) (σ : Fin 2) : Operator Λ :=
  (annihilate x σ)ᵀ * annihilate x σ

/-- Moves an electron of either spin from `x` to `y`, or back. -/
noncomputable def hop {Λ : Type} [Fintype Λ] [LinearOrder Λ] (x y : Λ) : Operator Λ :=
  ∑ σ, ((annihilate y σ)ᵀ * annihilate x σ + (annihilate x σ)ᵀ * annihilate y σ)

/-- The hopping within the metal, whose sites are 1 to `L`. Site 0 is the impurity. -/
noncomputable def metal (L : ℕ) : Operator (Fin (L + 1)) :=
  -∑ x, ∑ y, if 0 < x.val ∧ y.val = x.val + 1 then hop x y else 0

noncomputable def hamiltonian (L : ℕ) : Operator (Fin (L + 1)) :=
  metal L + level • (number 0 0 + number 0 1) + repulsion • (number 0 0 * number 0 1) -
    hybridization • hop 0 1

/-- `ψ` is a normalised state, given by its amplitude on each basis state. The Hamiltonian is real,
so real amplitudes are enough. -/
def IsState {B : Type} [Fintype B] (ψ : B → ℝ) : Prop :=
  ∑ s, ψ s ^ 2 = 1

/-- The mean of the operator `A` in the state `ψ`. -/
noncomputable def mean {B : Type} [Fintype B] (A : Matrix B B ℝ) (ψ : B → ℝ) : ℝ :=
  ψ ⬝ᵥ A *ᵥ ψ

/-- For every long enough chain, the lowest energy with the impurity, minus that of the metal
alone, is at least `bound`. -/
def Claim (bound : ℝ) : Prop :=
  ∀ᶠ L : ℕ in Filter.atTop, ∃ φ, IsState φ ∧ ∀ ψ, IsState ψ →
    mean (metal L) φ + bound ≤ mean (hamiltonian L) ψ
```

## Numerical facts

These assertions were checked in ball arithmetic. The proof assumes them, as the proposition `Facts` about exact real numbers, with their definitions in the namespace `Numerics`. A body of `...` stands for an array in the certificate.

```python
# Written by solver/run.sh. See solver/README.md.
bits = 128
dlevel = -0.8
drepulsion = 2.0
dhybridization = 0.5
lower = -0.99255302638126982715927353
upper = -0.99255302638126982715197445
eta = 0.0000000000000000000000000000007

# ---- Sizes. A sector's label is 16 times its number of singlet pairs plus its spin dimension. ----
def sizes(i: Nat) -> Nat: ...
def mult(z: Nat, n: Nat, a: Nat) -> Nat: ...
M = sizes(0)
A = sizes(1)
final = sizes(2)
N = M + M

def delta(i: Nat, j: Nat) -> Real:
    return real(1) if i == j else 0
def sh(s: Nat) -> Nat:
    return s if s < 2 else s + 13
def tri(x: Nat, y: Nat) -> Nat:
    return max(x, y) * (max(x, y) + 1) // 2 + min(x, y)
def place(o: Nat, m: Nat, k: Nat, i: Nat, j: Nat) -> Nat:
    return o + (tri(i, j) if k % 3 == 0 else i * m + j)
def size1(z: Nat, n: Nat, b: Nat, s: Nat) -> Nat:
    return 0 if b % 16 == 0 else mult(z, n, b - sh(s))
@table(2, N + 1, A + 16, 5)
def off1(z: Nat, n: Nat, b: Nat, t: Nat) -> Nat:
    return sum(size1(z, n, b, s) for s in range(t))
@table(N, A, 17)
def off2(n: Nat, b: Nat, t: Nat) -> Nat:
    return sum(0 if b % 16 == 0 else size1(0, n, b - sh(p // 4), p % 4) for p in range(t))
def label(n: Nat, b: Nat, l: Nat) -> Nat:
    return (n * A + b) * 4 + l
def rows(t: Nat, n: Nat, b: Nat, l: Nat) -> Nat:
    return mult(1, n + 1, b) if t == 2 else off1(1, n, b, 4) if t == 1 else off1(0, n + 1, b, 4) if l == 0 else mult(0, n + 1, b)
def columns(t: Nat, n: Nat, b: Nat, l: Nat) -> Nat:
    return mult(1, n + 1, b + sh(l % 3)) if t != 0 else off2(n, b, 16) if l == 0 else off1(0, n, b, 4) if l == 1 else 0

# ---- Numbers in two words. top(x) is exact and has the first 63 bits of x, but the proof holds for any top and fixed. ----
nil = sizes(4)  # This is zero. Lean can't see that, so its kernel never tries to unfold the searches below.
@table(1200)
def power2(k: Nat) -> Real:
    return real(2) ** k * 0.5 ** 400
def floorfrom(y: Real, lo: Real, k: Nat) -> Real:
    mid = lo + power2(399 + k)
    return lo if k == 0 else floorfrom(y, lo, k - 1) if y < mid else floorfrom(y, mid, k - 1)
def scaleof(x: Real, k: Nat, width: Nat, fuel: Nat) -> Nat:
    return k + 1 if fuel == 0 else scaleof(x, k if 1.3 * x < power2(k + width) else k + width, width // 2, fuel - 1)
def fixed(x: Real, k: Nat) -> Real:
    return floorfrom(x * power2(864 - k) + 0.4343, -power2(464), 65 + nil) * power2(k - 64)
def top(x: Real) -> Real:
    return fixed(x, scaleof(abs(x), 64, 512, 10 + nil))
# Given al = a - top(a) and bl = b - top(b), each of these is c - top(c) for a result c, with 190 good bits in all.
def split(a: Real, b: Real) -> Real:
    return a - top(a + b) + b
def lowneg(a: Real, al: Real) -> Real:
    return -top(a) - top(-a) - al
def lowadd(a: Real, al: Real, b: Real, bl: Real) -> Real:
    x = top(a)
    y = top(b)
    return (x - top(a + b) + y if 2 * abs(y) < abs(x) else y - top(a + b) + x if 2 * abs(x) < abs(y) else x + y - top(a + b)) + (al + bl)
def lowmul(a: Real, al: Real, b: Real, bl: Real) -> Real:
    x = top(a)
    return x * top(b) - top(a * b) + (x * bl + al * b)
def lowdiv(a: Real, al: Real, b: Real, bl: Real) -> Real:
    c = top(a / b)
    return a / b - c if b == 0 else (top(a) - c * top(b) + (al - c * bl)) / b
def lowsqrt(a: Real, al: Real) -> Real:
    c = top(sqrt(a))
    return (top(a) - c * c + al) / (sqrt(a) + c) if 0 < a and 0 < c else sqrt(a) - c

# ======================================================================================================================
# Unpacking the certificate. Any values would be sound here, because the facts below check everything that the proof uses.
# ======================================================================================================================
def band(z: Nat, k: Nat, j: Nat, w: Nat) -> Real: ...
def shifts(n: Nat) -> Real: ...
def parameter(z: Nat, k: Nat, n: Nat, w: Nat) -> Real: ...
def gamma(z: Nat, n: Nat) -> Real: ...
def tailsize(n: Nat, k: Nat) -> Nat: ...
def tailscale(n: Nat, k: Nat) -> Real: ...
def tail(p: Nat) -> Nat: ...
def settings(n: Nat, k: Nat) -> Nat: ...
def stateexp(p: Nat) -> Nat: ...
def vectorexp(p: Nat) -> Nat: ...
def factorexp(p: Nat) -> Nat: ...
def rowexp(p: Nat) -> Nat: ...
def tileexp(p: Nat) -> Nat: ...
def saved(k: Nat, p: Nat) -> Nat: ...
def frequency(c: Nat, s: Nat) -> Nat: ...
def stream(p: Nat) -> Nat: ...
def digits(p: Nat) -> Nat: ...

# ---- The finite baths, and their orbitals v/(z - E) after Gram-Schmidt. ----
@table(2, 6, M)
def precise(z: Nat, k: Nat, j: Nat) -> Real:
    return sum(band(z, k, j, w) for w in range(4))
def energy(z: Nat, j: Nat) -> Real:
    return precise(z, 1, j)
def amplitude(z: Nat, j: Nat) -> Real:
    return precise(z, 2, j)
def head(z: Nat, k: Nat, j: Nat) -> Real:
    return band(z, k, j, 0)
def rest(z: Nat, k: Nat, j: Nat) -> Real:
    return band(z, k, j, 1) + band(z, k, j, 2) + band(z, k, j, 3)
# The next two give a number as the sum of their values at w = 0 and w = 1.
def poleword(z: Nat, i: Nat, w: Nat) -> Real:
    return delta(w, 0) if i == 0 else head(z, 0, i - 1) if w == 0 else rest(z, 0, i - 1)
@table(2, M, M + 1, 2)
def residue(z: Nat, j: Nat, i: Nat, w: Nat) -> Real:
    def low(k: Nat, m: Nat) -> Real:
        return split(head(z, k, m), rest(z, k, m))
    a = precise(z, 3, j) * precise(z, 4, i - 1)
    b = precise(z, 1, j) + precise(z, 0, i - 1)
    return ((0 if i == 1 else head(0, 5, i - 1) if w == 0 else rest(0, 5, i - 1)) if z + j == 0 else 0 if i == 0 else top(a / b) if w == 0 else
            lowdiv(a, lowmul(precise(z, 3, j), low(3, j), precise(z, 4, i - 1), low(4, i - 1)),
                   b, lowadd(precise(z, 1, j), low(1, j), precise(z, 0, i - 1), low(0, i - 1))))
def signed(z: Nat, k: Nat) -> Real:
    return energy(z, k) if k < M else -energy(z, k - M)
@table(2, N, N + 1)
def seed(z: Nat, n: Nat, k: Nat) -> Real:
    return (delta(k, 0) + delta(k, M) if n + 1 == N else 1 if k == N else 0 if z == 1 and k % M == 0
            else dhybridization * amplitude(z, k % M) / (shifts(n) - signed(z, k)))
@table(2, N, 2 * N + 1)
def seedgram(z: Nat, n: Nat, k: Nat) -> Real:
    return 0 if k < n else sum(seed(z, n, i) * seed(z, k, i) for i in range(N + 1)) if k < N else seed(z, n, k - N)
# Gaussian elimination. Loops of at most seven steps stay on one core, which suits a table that uses itself.
@table(2, N, 2 * N + 1)
def reduced(z: Nat, n: Nat, k: Nat) -> Real:
    def term(m: Nat) -> Real:
        return reduced(z, m, n) / reduced(z, m, m) * reduced(z, m, k) if m < n else 0
    return 0 if k < n else seedgram(z, n, k) - sum(term(49 * a + 7 * b + c) for a in range((n + 48) // 49) for b in range(7) for c in range(7))
# The impurity's projection on the vectors from n on. Removing it leaves orbitals of the bath alone.
@table(2, N, N + 1)
def remaining(z: Nat, n: Nat, k: Nat) -> Real:
    return sum(reduced(z, n + i, 2 * N) * reduced(z, n + i, N + k) / reduced(z, n + i, n + i) for i in range(N - n))
def orbital(z: Nat, n: Nat, k: Nat) -> Real:
    return ((remaining(z, n + 1, N) * reduced(z, n, N + k) - reduced(z, n, 2 * N) * remaining(z, n + 1, k))
            / sqrt(reduced(z, n, n) * remaining(z, n, N) * remaining(z, n + 1, N)))
@table(2, N + 1, N + 1)
def rotation(z: Nat, k: Nat, n: Nat) -> Real:
    return (delta(k, n) if k == 0 or n == 0 else (delta(k, 1) + (-1 if n == N else 1) * delta(k, M + 1)) / sqrt(2) if N <= n + z
            else -orbital(z, n - 1, k - 1) if n + 1 == N and orbital(z, n - 1, 0) < 0 else orbital(z, n - 1, k - 1))
def onsite(z: Nat, n: Nat) -> Real:
    return parameter(z, 0, n, 0) + parameter(z, 0, n, 1)
def left(z: Nat, n: Nat) -> Real:
    return parameter(z, 1, n, 0) + parameter(z, 1, n, 1)
def right(z: Nat, n: Nat) -> Real:
    return parameter(z, 2, n, 0) + parameter(z, 2, n, 1)
@table(2, N + 1)
def reserve(z: Nat, n: Nat) -> Real:
    return sum(gamma(z, n + i) for i in range(N - n))
def filled(z: Nat, n: Nat, i: Nat, j: Nat) -> Real:
    o = tailsize(n, 0)
    m = tailsize(n, 2)
    return ((tailscale(n, 2) * sum((real(tail(o + i * m + k)) - 512) * (real(tail(o + j * m + k)) - 512) for k in range(m))
             if max(i, j) < tailsize(n, 1) else 0) + (tailscale(n, z) / (8 + i) if i == j else 0))

# ---- Where each block starts in each long list. ----
def blocksize(t: Nat, n: Nat, b: Nat, l: Nat) -> Nat:
    m = mult(1, n + 1, b)
    return (columns(t, n, b, l) * rows(t, n, b, l) if t < 3
            else (off1(1, n, b, 4) * m if l == 0 else tri(off1(0, n + 1, b, 4), 0) if l == 1 else 0) if t == 3  # coded integers
            else (tri(m, 0) if l == 0 else m * mult(1, n + 1, b + sh(l)) if l < 3 else 0) if t == 9  # operators
            else 0 if l != 0 else m if t == 4  # states
            else off1(1, n + 1, b, 4) if t == 5  # states with one more orbital
            else 2 * m * m if t == 6  # Cholesky factors and their inverses
            else off1(1, n, b, 4) * m if t == 7  # contractions
            else tri((off1(0, n + 1, b, 4) + sizes(5) - 1) // sizes(5), 0) if t == 10  # tiles of the factors' grids
            else tri(off1(0, n + 1, b, 4), 0))  # energies with the window
@table(11, N * A * 4 + 1)
def base(t: Nat, h: Nat) -> Nat:
    return 0 if h == 0 else base(t, h - 1) + blocksize(t, (h - 1) // 4 // A, (h - 1) // 4 % A, (h - 1) % 4)
def bisect(t: Nat, p: Nat, lo: Nat, hi: Nat, fuel: Nat) -> Nat:
    return (lo if fuel == 0 else lo if hi <= lo + 1 else bisect(t, p, lo, (lo + hi) // 2, fuel - 1) if p < base(t, (lo + hi) // 2)
            else bisect(t, p, (lo + hi) // 2, hi, fuel - 1))
@table(11, (base(0, N * A * 4) + base(1, N * A * 4)) // 256 + 2)
def landmark(t: Nat, k: Nat) -> Nat:
    return bisect(t, 256 * k, 0, N * A * 4, 64 + nil)
def locate(t: Nat, p: Nat) -> Nat:
    return bisect(t, p, landmark(t, p // 256), landmark(t, p // 256 + 1) + 1, 64 + nil)
def rowfrom(p: Nat, lo: Nat, width: Nat, fuel: Nat) -> Nat:
    return lo if fuel == 0 else rowfrom(p, lo if p < tri(lo + width, 0) else lo + width, width // 2, fuel - 1)
def row(p: Nat) -> Nat:
    return rowfrom(p, 0, 2048, 12 + nil)

# ---- Each state has an exponent, which is small if the state is probable. The coded matrices are sorted by it. ----
def stepof(n: Nat, b: Nat, x: Nat) -> Nat:
    return sum(1 if off1(1, n, b, u + 1) <= x else 0 for u in range(3))
@table(base(5, N * A * 4))
def key(p: Nat) -> Nat:
    h = locate(5, p)
    x = p - base(5, h)
    u = stepof(h // 4 // A + 1, h // 4 % A, x)
    return stateexp(base(4, h - 4 * sh(u)) + x - off1(1, h // 4 // A + 1, h // 4 % A, u)) * 16384 + x * 4 + u
@table(base(5, N * A * 4))
def rank(p: Nat) -> Nat:
    h = locate(5, p)
    return sum(1 if key(base(5, h) + y) < key(p) else 0 for y in range(base(5, h + 1) - base(5, h)))
@table(base(5, N * A * 4))
def sortedkey(p: Nat) -> Nat:
    h = locate(5, p)
    return sum(key(base(5, h) + y) if base(5, h) + rank(base(5, h) + y) == p else 0 for y in range(base(5, h + 1) - base(5, h)))

def factorgrid(h: Nat, i: Nat, j: Nat) -> Nat:
    o = base(5, h)
    return (sortedkey(o + i) // 16384 + rowexp(o + i) + factorexp(o + j) + tileexp(base(10, h) + tri(i // sizes(5), j // sizes(5)))) // 4

# ---- An rANS decoder. It predicts each integer's size from its grid, and from running means along its row and its column. ----
@table(base(3, N * A * 4))
def context(p: Nat) -> Nat:
    h = locate(3, p)
    q = p - base(3, h)
    m = mult(1, h // 4 // A + 1, h // 4 % A)
    i = q // m if h % 4 == 0 else row(q)
    j = q % m if h % 4 == 0 else q - tri(i, 0)
    above = (m if 0 < i else 0) if h % 4 == 0 else (i if j + 1 < i else 0)
    def vectorguess(x: Nat, y: Nat) -> Nat:
        d = max(x, y) - min(x, y)
        return 47200 + 8 * y + 12 * min(d, 16) - 17 * x - 108 * vectorexp(base(4, h) + j) - 21 * d
    def factorguess(x: Nat, y: Nat) -> Nat:
        return 45000 + (320 if i == j else 14 if x == y else 0) - (18 if x + y == 3 else 0) - 112 * factorgrid(h - 1, i, j)
    guess = (vectorguess(400 if h < 4 * A else sortedkey(base(5, h - 4 * A) + i) // 16384, stateexp(base(4, h) + j)) if h % 4 == 0
             else factorguess(sortedkey(base(5, h - 1) + i) % 4, sortedkey(base(5, h - 1) + j) % 4))
    return (above * 64 + min(j, 15) * 4 + (0 if h % 4 == 0 else 2 if i == j else 1)) * 8192 + min(guess, 8191)
@table(768, 129)
def cumulative(c: Nat, s: Nat) -> Nat:
    return 0 if s == 0 else cumulative(c, s - 1) + frequency(c, s - 1)
def symbol(c: Nat, x: Nat, lo: Nat, width: Nat, fuel: Nat) -> Nat:
    return lo if fuel == 0 else symbol(c, x, lo if x < cumulative(c, lo + width) else lo + width, width // 2, fuel - 1)
def nbits(s: Nat) -> Nat:
    return 0 if s == 0 else max(1, s // 2)
def advance(x: Nat, c: Nat, s: Nat) -> Nat:
    y = frequency(c, s) * (x % 4294967296 // 16384) + x % 16384 - cumulative(c, s)
    return (x // 4294967296 + 1) * 4294967296 + y * 65536 + stream(x // 4294967296) if y < 65536 else x // 4294967296 * 4294967296 + y
def learn(w: Nat, x: Nat, previous: Nat, over: Nat) -> Nat:
    j = w // 32768 % 16
    fresh = w // 524288
    column = (8192 if j == 0 else previous // 131072 % 65536) if fresh == 0 else over // 131072 % 65536
    across = 16384 if j == 0 else previous // 8589934592
    c = w // 8192 % 4 * 256 + min(255, (column + across + w % 8192 - 25344) // 32)
    s = symbol(c, x % 16384, 0, 64, 7 + nil)
    t = 64 * s + 9216 - w % 8192
    k = min(j + 2, 14)
    return ((16384 if fresh == 0 else ((k - 1) * across + t + 16384 - column) // k) * 65536
            + ((t if j == 0 else (column + t) // 2) if fresh == 0 else (15 * column + t + 8) // 16)) * 131072 + c * 128 + s
# Slot 0 holds the running means, the context and the symbol, and slot 1 the coder's state.
@table(2 * base(3, N * A * 4))
def decoder(p: Nat) -> Nat:
    def old(q: Nat) -> Nat:
        return decoder(q) if q < p else 0
    x = 2 * 4294967296 + stream(0) * 65536 + stream(1) if p < 2 else old(p // 2 * 2 - 1)
    return (learn(context(p // 2), x, old(p - 2), old(p - 2 * (context(p // 2) // 524288))) if p % 2 == 0
            else advance(x, old(p - 1) // 128 % 1024, old(p - 1) % 128))
@table(base(3, N * A * 4))
def bitplace(p: Nat) -> Nat:
    return 0 if p == 0 else bitplace(p - 1) + nbits(decoder(2 * (p - 1)) % 128)
def integer(p: Nat) -> Real:
    s = decoder(2 * p) % 128
    k = bitplace(p) // 16
    r = (((digits(k + 3) * 65536 + digits(k + 2)) * 65536 + digits(k + 1)) * 65536 + digits(k)) // 2 ** (bitplace(p) % 16) % 2 ** nbits(s)
    size = s if s < 4 else (2 + s % 2) * 2 ** (s // 2 - 1) + r // 2
    return real(size) if r % 2 == 0 else -real(size)

# ---- Rounding to a graded grid keeps the numbers exact and short. Exponents are stored with 400 added. ----
def magnitude(y: Real, k: Nat, fuel: Nat) -> Nat:
    return k if fuel == 0 else k if y < power2(400 + k) else magnitude(y, k + 5, fuel - 1)
def rounded(x: Real, e: Nat, dither: Nat, extra: Real) -> Real:
    y = x * power2(700 - e // 4) + real(1501 + 3 * dither) / 3072
    k = magnitude(abs(y), 9, 40 + nil)
    return (floorfrom(y, -power2(400 + k), k + 1) + extra) * power2(100 + e // 4)

# ---- The contractions: the coded vectors after Gram-Schmidt, shrunk a little. ----
@table(base(7, N * A * 4))
def vector(p: Nat) -> Real:
    h = locate(7, p)
    m = mult(1, h // 4 // A + 1, h // 4 % A)
    x = (p - base(7, h)) // m
    k = (p - base(7, h)) % m
    return integer(base(3, h) + (0 if h < 4 * A else rank(base(5, h - 4 * A) + x)) * m + k) * power2(vectorexp(base(4, h) + k))
@table(base(6, N * A * 4))
def gram(p: Nat) -> Real:
    h = locate(6, p)
    m = mult(1, h // 4 // A + 1, h // 4 % A)
    i = (p - base(6, h)) // (2 * m)
    j = (p - base(6, h)) % (2 * m)
    o = base(7, h)
    return sum(vector(o + x * m + i) * vector(o + x * m + j) for x in range(off1(1, h // 4 // A, h // 4 % A, 4))) if j <= i else delta(i + m, j)
@table(base(6, N * A * 4))
def cholesky(p: Nat) -> Real:
    h = locate(6, p)
    m = mult(1, h // 4 // A + 1, h // 4 % A)
    o = base(6, h)
    i = (p - o) // (2 * m)
    j = (p - o) % (2 * m)
    n = j if j < m else i + m - j
    def product(q: Nat, r: Nat) -> Real:
        return (cholesky(q) * cholesky(r) if r < p else 0) if q < p else 0
    def term(k: Nat) -> Real:
        return product(o + 2 * m * i + k, o + 2 * m * j + k) if j < m else product(o + 2 * m * i + j - m + k, o + 2 * m * (j - m + k) + j)
    def finish(q: Nat) -> Real:
        x = gram(p) - sum(term(49 * a + 7 * b + c) for a in range((n + 48) // 49) for b in range(min(7, (n + 6 - 49 * a) // 7))
                          for c in range(min(7, n - 49 * a - 7 * b)))
        return x / cholesky(q) if q < p else sqrt(x)
    return 0 if i < j % m else finish(o + (2 * m + 1) * (j if j < m else i))
@table(base(7, N * A * 4))
def contraction(p: Nat) -> Real:
    h = locate(7, p)
    n = h // 4 // A
    m = mult(1, n + 1, h // 4 % A)
    k = (p - base(7, h)) // off1(1, n, h // 4 % A, 4)
    x = (p - base(7, h)) % off1(1, n, h // 4 % A, 4)
    e = stateexp(base(4, h) + k)
    o = base(7, h) + x * m
    c = base(6, h) + 2 * m * k + m
    return rounded(sum(vector(o + l) * cholesky(c + l) for l in range(k + 1)) * (1 - settings(n, 2) * power2(100 + (2 * e + settings(n, 0)) // 4)),
                   e + (e if n == 0 else key(base(5, h - 4 * A) + x) // 16384) + settings(n, 0), settings(n, 1), 0)

# The same numbers as lists by row and by column, with the least probable states first.
def first(z: Nat, n: Nat, b: Nat, s: Nat, i: Nat) -> Nat:
    return base(7, label(n, b, 0)) + ((off1(1, n, b, s) + i) * mult(1, n + 1, b) if z == 0 else base(7, N * A * 4) + i * off1(1, n, b, 4) + off1(1, n, b, s))
def count(z: Nat, n: Nat, b: Nat, s: Nat, i: Nat) -> Nat:
    return mult(0, n + 1, b) if z == 0 else size1(1, n, b, s)
def listed(p: Nat, wanted: Nat) -> Nat:
    h = locate(7, p % base(7, N * A * 4))
    q = p % base(7, N * A * 4) - base(7, h)
    n = h // 4 // A
    b = h // 4 % A
    m = mult(1, n + 1, b)
    r = off1(1, n, b, 4)
    s = stepof(n, b, q % r)
    i = m - 1 - q % m if p < base(7, N * A * 4) else off1(1, n, b, s + 1) - 1 - q % r
    return i if wanted == 0 else base(7, h) + (i * r + q // m if p < base(7, N * A * 4) else q // r * r + off1(1, n, b, s) + i)
@table(2 * base(7, N * A * 4))
def index(p: Nat) -> Nat:
    return listed(p, 0)
@table(2 * base(7, N * A * 4))
def value(p: Nat) -> Real:
    return contraction(listed(p, 1))

# ---- Spin recoupling. The proof does use these definitions. ----
@table(16, 4)
def wt(d: Nat, r: Nat) -> Real:
    return -(sqrt(real(d) + 1) / sqrt(d)) if r == 1 else sqrt(real(d) - 1) / sqrt(d) if r == 2 else 0
def sg(r: Nat) -> Real:
    return 1 if r == 3 else -1 if r == 0 else 0
@table(16, 4, 4, 4)
def fin(d: Nat, k: Nat, r: Nat, s: Nat) -> Real:
    return delta(r, s) if k == 0 else 1 if r == k and s == 0 else wt(d, k) if r == 3 and s + k == 3 else 0
def thr(d: Nat, k: Nat, l: Nat, r: Nat, s: Nat) -> Real:
    return ((1 if k == 0 or r % 3 == 0 else -1 if r == k else wt(d, 1) * wt(d, 2)) if l == k and r == s
            else wt(d, k) ** 2 - 1 if k * l == 2 and r == k and s == l else 0)
@table(16, 4, 4, 4)
def start(d: Nat, l: Nat, r: Nat, s: Nat) -> Real:
    return sum(thr(d, k + 1, l, r, e) * fin(d, k + 1, s, e) for k in range(2) for e in range(4))

@table(2, N + 1)
def nu(z: Nat, n: Nat) -> Real:
    return sqrt(sum(right(z, n + i) ** 2 for i in range(N + 1 - n)))
def local(z: Nat, n: Nat, r: Nat) -> Real:
    g = reserve(z, n) - reserve(z, n + 1)
    return g if r == 0 else g + 2 * onsite(z, n) + (drepulsion if n == 0 else 0) if r == 3 else g + onsite(z, n)
@table(2, N, 16, 4, 4, 4, 4)
def coef(z: Nat, n: Nat, d: Nat, k: Nat, l: Nat, r: Nat, s: Nat) -> Real:
    return ((real(1) if k == 3 and r == s else 0) if l == 3
            else (local(z, n, r) if l == 0 and r == s else 0) + 2 * (left(z, n) * nu(z, n + 1)) * start(d, l, r, s) if k == 3
            else thr(d, 0, l, r, s) if k == 0
            else (right(z, n) / nu(z, n) * fin(d, k, r, s) if l == 0 else 0) + nu(z, n + 1) / nu(z, n) * thr(d, k, l, r, s))
@table(N, 16, 4, 4, 4, 4)
def gate(n: Nat, d: Nat, t: Nat, u: Nat, r: Nat, e: Nat) -> Real:
    c = right(0, n) / nu(0, n)
    s = nu(0, n + 1) / nu(0, n)
    return (0 if sh(t) + sh(u) != sh(r) + sh(e) else 1 if r == e else (c if t == r else s if e % 3 == 0 else -s) if r + e != 3
            else delta(t, r) - s * s * (sg(r) * sg(t) + wt(d, r) * wt(d, t)) + c * s * (sg(r) * wt(d, t) - wt(d, r) * sg(t)))

# ---- The blocks' energies and couplings. Steps that are equal modulo `segment` share two tables, which run on all cores. ----
segment = sizes(6)
@table(10, N + 2 * segment)
def before(t: Nat, n: Nat) -> Nat:
    return sum(base(t, label(min(N, n % segment + g * segment + 1), 0, 0)) - base(t, label(min(N, n % segment + g * segment), 0, 0)) for g in range(n // segment))
def extent(s: Nat, t: Nat) -> Nat:
    return before(t, s + (N + segment - 1) // segment * segment)
def within(t: Nat, n: Nat, b: Nat, l: Nat) -> Nat:
    return before(t, n) + base(t, label(n, b, l)) - base(t, label(n, 0, 0))
def pack(p: Nat, s: Nat, t: Nat) -> Nat:
    n = s + sum(segment if before(t, s + (g + 1) * segment) <= p else 0 for g in range(N // segment))
    h = locate(t, p - before(t, n) + base(t, label(n, 0, 0)))
    q = p - within(t, n, h // 4 % A, h % 4)
    m = off1(1, n, h // 4 % A, 4) if t == 1 else mult(1, n + 1, h // 4 % A + sh(h % 4))
    return (h * 4096 + (row(q) if t == 9 and h % 4 == 0 else q // m)) * 4096 + (q - tri(row(q), 0) if t == 9 and h % 4 == 0 else q % m)
def gridof(h: Nat, i: Nat, j: Nat) -> Nat:
    return stateexp(base(4, h // 4 * 4) + i) + stateexp(base(4, (h // 4 + sh(h % 4)) * 4) + j) + settings(h // 4 // A, 3)
@table(sizes(7))
def restart(p: Nat) -> Real:
    w = pack(p, segment - 1, 9)
    return (sum(saved(k + 1, p) * power2(400 + 8 * k) for k in range(15)) * (1 - real(2 * saved(0, p)))
            * power2(100 + gridof(w // 16777216, w // 4096 % 4096, w % 4096) // 4))
def partner(k: Nat, l: Nat, r: Nat) -> Nat:
    return sum(s + 1 if sh(k % 3) + sh(s) == sh(r) + sh(l) else 0 for s in range(4))
def finished(h: Nat, i: Nat, j: Nat, x: Real, y: Real) -> Real:
    n = h // 4 // A
    return rounded((x + y) / 2 if h % 4 == 0 else x, gridof(h, i, j), settings(n, 4), settings(n, 5) if h % 4 == 0 and i == j else 0)
@table(extent(0, 1))
def half0(p: Nat) -> Real:
    w = pack(p, 0, 1)
    n = w // 67108864 // A
    b = w // 67108864 % A
    l = w // 16777216 % 4
    r = stepof(n, b, w % 4096)
    i = w % 4096 - off1(1, n, b, r)
    def one(k: Nat, s: Nat) -> Real:
        c = coef(1, n, (b - sh(r)) % 16, k, l, r, s)
        m = size1(1, n, b + sh(l), s)
        v = base(7, label(n, b + sh(l), 0)) + w // 4096 % 4096 * off1(1, n, b + sh(l), 4) + off1(1, n, b + sh(l), s)
        o = within(9, n - 1, b - sh(r), k)
        return 0 if m == 0 or c == 0 else c * (contraction(v + i) if k == 3 else
                                               sum(contraction(v + m - 1 - j) * restart(place(o, m, k, i, m - 1 - j)) for j in range(m * min(n, 1))))
    return sum(0 if l == 3 or partner(k, l, r) == 0 else one(k, partner(k, l, r) - 1) for k in range(4))
@table(extent(0, 9))
def block0(p: Nat) -> Real:
    w = pack(p, 0, 9)
    h = w // 16777216
    m = off1(1, h // 4 // A, h // 4 % A, 4)
    def one(i: Nat, j: Nat) -> Real:
        v = base(7, h // 4 * 4) + (i + 1) * m - 1
        o = within(1, h // 4 // A, h // 4 % A, h % 4) + (j + 1) * m - 1
        return sum(contraction(v - x) * half0(o - x) for x in range(m))
    return finished(h, w // 4096 % 4096, w % 4096, one(w // 4096 % 4096, w % 4096), one(w % 4096, w // 4096 % 4096) if h % 4 == 0 else 0)
# Left out here: 1014 repetitive lines, which define half1, block1, half2, block2, half3, block3, half4, block4, half5, block5, half6, block6 and more.

def block(p: Nat) -> Real:
    m = locate(9, p) // 4 // A
    n = m % segment
    q = before(9, m) + p - base(9, label(m, 0, 0))
    return (((((block0(q) if n < 1 else block1(q)) if n < 2 else (block2(q) if n < 3 else (block3(q) if n < 4 else block4(q)))) if n < 5 else ((block5(q) if n < 6 else block6(q)) if n < 7 else (block7(q) if n < 8 else (block8(q) if n < 9 else block9(q))))) if n < 10 else (((block10(q) if n < 11 else block11(q)) if n < 12 else (block12(q) if n < 13 else (block13(q) if n < 14 else block14(q)))) if n < 15 else ((block15(q) if n < 16 else block16(q)) if n < 17 else (block17(q) if n < 18 else (block18(q) if n < 19 else block19(q)))))) if n < 20 else ((((block20(q) if n < 21 else block21(q)) if n < 22 else (block22(q) if n < 23 else (block23(q) if n < 24 else block24(q)))) if n < 25 else ((block25(q) if n < 26 else block26(q)) if n < 27 else (block27(q) if n < 28 else (block28(q) if n < 29 else block29(q))))) if n < 30 else (((block30(q) if n < 31 else block31(q)) if n < 32 else (block32(q) if n < 33 else (block33(q) if n < 34 else block34(q)))) if n < 35 else ((block35(q) if n < 36 else block36(q)) if n < 37 else (block37(q) if n < 38 else (block38(q) if n < 39 else block39(q)))))))
# ---- The lower bound's energy is the block's energy with its window, less a coded factor times its transpose. ----
@table(base(8, N * A * 4))
def factor(p: Nat) -> Real:
    h = locate(8, p)
    q = p - base(8, h)
    i = row(q)
    return integer(base(3, h + 1) + q) * power2(factorgrid(h, i, q - tri(i, 0)))
def lowered(p: Nat) -> Real:
    h = locate(8, p)
    n = h // 4 // A
    b = h // 4 % A
    x = row(p - base(8, h))
    y = p - base(8, h) - tri(x, 0)
    o = base(5, h)
    u = key(o + x) % 4
    v = key(o + y) % 4
    l = 0 if u == v else 1 if sh(1) + sh(v) == sh(u) else 2 if sh(2) + sh(v) == sh(u) else 3
    c = min(rank(o + x), rank(o + y))
    f = base(8, h) + tri(rank(o + x), c)
    g = base(8, h) + tri(rank(o + y), c)
    energies = 0 if l == 3 else fin((b - sh(u)) % 16, l, u, v) * (1 if l == 0 else 0.5) * block(
        place(base(9, label(n, b - sh(u), l)), mult(1, n + 1, b - sh(v)), l, x - off1(1, n + 1, b, u), y - off1(1, n + 1, b, v)))
    shift = reserve(0, 0) - reserve(0, n + 1) - reserve(1, 0) + reserve(1, n + 1) + gamma(2, n) if x == y else 0
    return rounded(energies + shift - sum(factor(f - k) * factor(g - k) for k in range(c + 1)),
                   key(o + x) // 16384 + key(o + y) // 16384 + settings(n, 3), settings(n, 6), -real(settings(n, 7)) if x == y else 0)
@table(base(9, N * A * 4) + base(8, N * A * 4) + tri(sizes(3) + 1, 0))
def store(p: Nat) -> Real:
    q = p - base(9, N * A * 4) - base(8, N * A * 4)
    return block(p) if p < base(9, N * A * 4) else lowered(p - base(9, N * A * 4)) if p < base(9, N * A * 4) + base(8, N * A * 4) else delta(q, tri(row(q), row(q)))
def opbase(z: Nat, n: Nat, a: Nat, k: Nat) -> Nat:
    return base(9, N * A * 4) + base(8, N * A * 4) + (0 if k == 3 else 1) if k == 3 or n == 0 else base(9, label(n - 1, a, k))
def xbase(n: Nat, b: Nat) -> Nat:
    return base(9, N * A * 4) + base(8, label(n - 1, b, 0))

# ======================================================================================================================
# The facts. The proof never looks inside the functions that unpack the certificate.
# z = 0 is the lower bound and z = 1 the upper bound.
# ======================================================================================================================
assert 0 < M and 16 < A

# ---- The band's moments. Each comes with its low word, because the sums below cancel about 25 digits. ----
def pole(z: Nat, i: Nat) -> Real:
    return poleword(z, i, 0) + poleword(z, i, 1)
def polelow(z: Nat, i: Nat) -> Real:
    return split(poleword(z, i, 0), poleword(z, i, 1))
def plain(x: Real) -> Real:
    return x - top(x)
assert all(0 < pole(z, i) and pole(z, i) != 2 and all(pole(z, j) != pole(z, i) for j in range(i)) for z in range(2) for i in range(M + 1))

# Borchardt's means close in on limit(z, i), which is 2/pi, or one over the integral of 1/(2 cos k + pole) up to pi/2.
def I0(x: Real) -> Real:
    return log((2 + sqrt(4 - x * x)) / x) / sqrt(4 - x * x) if x < 2 else arctan(sqrt(x * x - 4) / 2) / sqrt(x * x - 4)
@table(2, M + 1)
def limit(z: Nat, i: Nat) -> Real:
    return 2 / pi if i == 0 else 1 / I0(pole(z, i))
rounds = 112 + nil
@table(2, M + 1, 2 * rounds + 2)
def means(z: Nat, i: Nat, m: Nat) -> Real:
    return ((real(0) if i == 0 else 2) if m == 0 else (1 if i == 0 else pole(z, i)) if m == 1
            else (means(z, i, m - 2) + means(z, i, m - 1)) / 2 if m % 2 == 0 else sqrt(means(z, i, m - 1) * means(z, i, m - 2)))
def lowmean(m: Nat, a: Real, al: Real, b: Real, bl: Real) -> Real:
    return lowdiv(a + b, lowadd(a, al, b, bl), 2, plain(2)) if m % 2 == 0 else lowsqrt(b * a, lowmul(b, bl, a, al))
@table(2, M + 1, 2 * rounds + 2)
def meanslow(z: Nat, i: Nat, m: Nat) -> Real:
    return (plain(means(z, i, 0)) if m == 0 else (plain(1) if i == 0 else polelow(z, i)) if m == 1
            else lowmean(m, means(z, i, m - 2), meanslow(z, i, m - 2), means(z, i, m - 1), meanslow(z, i, m - 1)))
def clamp(x: Real, r: Real) -> Real:
    return max(-r, min(r, x))
# Lean proves that the limit is within r of the last mean, so the clamps change nothing but the size of the ball.
@table(2, M + 1)
def limitlow(z: Nat, i: Nat) -> Real:
    r = abs(top(means(z, i, 2 * rounds)) - top(means(z, i, 2 * rounds + 1)) + (meanslow(z, i, 2 * rounds) - meanslow(z, i, 2 * rounds + 1)))
    return top(means(z, i, 2 * rounds + 1)) - top(limit(z, i)) + meanslow(z, i, 2 * rounds + 1) + clamp(clamp(limit(z, i) - means(z, i, 2 * rounds + 1), r), r)

# The means of 1/(e + pole) and of its square over half of the band. w = 0 gives a value and w = 1 its low word.
@table(2, M + 1, 2)
def F1(z: Nat, i: Nat, w: Nat) -> Real:
    x = pole(z, i)
    xl = polelow(z, i)
    a = 4 + -(x * x)
    al = lowadd(4, plain(4), -(x * x), lowneg(x * x, lowmul(x, xl, x, xl)))
    b = a / limit(z, i) + -2
    bl = lowadd(a / limit(z, i), lowdiv(a, al, limit(z, i), limitlow(z, i)), -2, plain(-2))
    c = b * limit(z, 0) + x
    return c / 4 if w == 0 else lowdiv(c, lowadd(b * limit(z, 0), lowmul(b, bl, limit(z, 0), limitlow(z, 0)), x, xl), 4, plain(4))
@table(2, M + 1, 2)
def F2(z: Nat, i: Nat, w: Nat) -> Real:
    x = pole(z, i)
    xl = polelow(z, i)
    b = 2 / x + x / limit(z, i)
    bl = lowadd(2 / x, lowdiv(2, plain(2), x, xl), x / limit(z, i), lowdiv(x, xl, limit(z, i), limitlow(z, i)))
    c = b * limit(z, 0) + -1
    return c / 4 if w == 0 else lowdiv(c, lowadd(b * limit(z, 0), lowmul(b, bl, limit(z, 0), limitlow(z, 0)), -1, plain(-1)), 4, plain(4))
@table(2, M + 1, M + 1, 2)
def raw(z: Nat, i: Nat, j: Nat, w: Nat) -> Real:
    a = F1(z, i, 0) + -F1(z, j, 0)
    b = pole(z, j) + -pole(z, i)
    return (((1 / 2 if w == 0 else plain(1 / 2)) if j == 0 else F1(z, j, w)) if i == 0 else F1(z, i, w) if j == 0 else F2(z, i, w) if i == j
            else a / b if w == 0 else lowdiv(a, lowadd(F1(z, i, 0), F1(z, i, 1), -F1(z, j, 0), lowneg(F1(z, j, 0), F1(z, j, 1))),
                                             b, lowadd(pole(z, j), polelow(z, j), -pole(z, i), lowneg(pole(z, i), polelow(z, i)))))

# ---- The band's orbitals, which are rational functions of its energy e. ----
def part(z: Nat, j: Nat, i: Nat, w: Nat) -> Real:
    return residue(z, j, i, 0) + residue(z, j, i, 1) if w == 0 else split(residue(z, j, i, 0), residue(z, j, i, 1))
@table(2, M, M + 1, 2)
def chi(z: Nat, j: Nat, i: Nat, w: Nat) -> Real:
    return (0 if w == 0 else plain(0)) if z + j == 0 or i == 0 else part(z, j, i, w)
# e times chi
@table(2, M, M + 1, 2)
def tchi(z: Nat, j: Nat, i: Nat, w: Nat) -> Real:
    def constant(k: Nat) -> Real:
        a = sum(fixed(chi(z, j, l + 1, 0), k) for l in range(M))
        b = sum(top(chi(z, j, l + 1, 0)) - fixed(chi(z, j, l + 1, 0), k) + chi(z, j, l + 1, 1) for l in range(M))
        return a + b if w == 0 else split(a, b)
    return (constant(scaleof(sum(abs(chi(z, j, l + 1, 0)) for l in range(M)), 64, 512, 10 + nil)) if i == 0 else -(pole(z, i) * chi(z, j, i, 0)) if w == 0
            else lowneg(pole(z, i) * chi(z, j, i, 0), lowmul(pole(z, i), polelow(z, i), chi(z, j, i, 0), chi(z, j, i, 1))))
# Orbital j is stretch(z, j) times shape(0, z, j). shape(1) and shape(2) give the matrix of the energy.
def stretch(z: Nat, j: Nat) -> Real:
    return 1 / energy(z, j) if z == 0 and j != 0 else 1
@table(3, 2, M, M + 1, 2)
def shape(t: Nat, z: Nat, j: Nat, i: Nat, w: Nat) -> Real:
    return tchi(z, j, i, w) if t == 2 else chi(z, j, i, w) if t + z != 0 else part(z, j, i, w) if j == 0 else tchi(z, j, i, w)
@table(3, 2, M, M + 1)
def shapetop(t: Nat, z: Nat, j: Nat, i: Nat) -> Real:
    return top(shape(t, z, j, i, 0))
@table(2, M + 1, M + 1)
def rawtop(z: Nat, i: Nat, j: Nat) -> Real:
    return top(raw(z, i, j, 0))
# This is a number as the sum of its values at w = 0, which is exact, and at w = 1.
@table(2, 2, M, M + 1, 2)
def rawshape(t: Nat, z: Nat, j: Nat, i: Nat, w: Nat) -> Real:
    k = scaleof(sum(abs(shapetop(t, z, j, l) * rawtop(z, i, l)) for l in range(M + 1)), 64, 512, 10 + nil)
    def exactly(c: Real) -> Real:
        @table(M + 1)
        def f(l: Nat) -> Real:
            return fixed(shapetop(t, z, j, l) * rawtop(z, i, l), k)
        return sum(f(l) for l in range(M + 1)) - c + sum(shapetop(t, z, j, l) * rawtop(z, i, l) - f(l) + (
            shapetop(t, z, j, l) * raw(z, i, l, 1) + shape(t, z, j, l, 1) * raw(z, i, l, 0)) for l in range(M + 1))
    h = fixed(sum(shape(t, z, j, l, 0) * raw(z, i, l, 0) for l in range(M + 1)), k)
    return h if w == 0 else exactly(h)
def overlap(t: Nat, z: Nat, i: Nat, j: Nat) -> Real:
    k = scaleof(sum(abs(shapetop(2 * t, z, i, l) * rawshape(t, z, j, l, 0)) for l in range(M + 1)), 64, 512, 10 + nil)
    @table(M + 1)
    def f(l: Nat) -> Real:
        return fixed(shapetop(2 * t, z, i, l) * rawshape(t, z, j, l, 0), k)
    return sum(f(l) for l in range(M + 1)) + sum(shapetop(2 * t, z, i, l) * rawshape(t, z, j, l, 0) - f(l) + (
        shape(2 * t, z, i, l, 0) * rawshape(t, z, j, l, 1) + shape(2 * t, z, i, l, 1) * rawshape(t, z, j, l, 0)) for l in range(M + 1))
@table(M + 1)
def missed(i: Nat) -> Real:
    return delta(i, 0) - sum(amplitude(0, j) * (stretch(0, j) * shape(0, 0, j, i, 0)) for j in range(M))

assert energy(0, 0) == 0 and all(j == 0 or energy(0, j) != 0 for j in range(M))
assert abs(sum(missed(k) * sum(missed(l) * raw(0, k, l, 0) for l in range(M + 1)) for k in range(M + 1))) < (real(M) ** 3 * eta) ** 2
assert all(abs(stretch(z, i) * stretch(z, j) * overlap(0, z, i, j) - delta(i, j)) < eta
           and abs(overlap(1, z, i, j) - (energy(z, i) if i == j else 0)) < eta for i in range(M) for j in range(M) for z in range(2))
assert all(abs(rawshape(1, 1, j, 0, 0) + rawshape(1, 1, j, 0, 1) - amplitude(1, j)) < eta for j in range(M))

# ---- A rotation to the orbitals in which the renormalisation runs. ----
@table(2, N + 1, N + 1)
def hopping(z: Nat, m: Nat, n: Nat) -> Real:
    return onsite(z, m) if m == n else left(z, min(m, n)) * right(z, max(m, n))
def star(z: Nat, i: Nat, j: Nat) -> Real:
    return ((dlevel if i == 0 else energy(z, i - 1) if i - 1 < M else -energy(z, i - 1 - M)) if i == j
            else -dhybridization * amplitude(z, (i + j - 1) % M) if i == 0 or j == 0 else 0)
@table(2, N + 1, N + 1)
def turned(z: Nat, j: Nat, k: Nat) -> Real:
    return sum(rotation(z, j, l) * hopping(z, k, l) for l in range(N + 1))
@table(2)
def mismatch(z: Nat) -> Real:
    return (6 * real(N) * eta * (sum(abs(hopping(z, i, j)) for i in range(N + 1) for j in range(N + 1))
                                 + sum(abs(star(z, i, j)) for i in range(N + 1) for j in range(N + 1)))
            + 2 * sum(abs(star(z, i, j) - sum(rotation(z, i, k) * turned(z, j, k) for k in range(N + 1)))
                      for i in range(N + 1) for j in range(N + 1)))

assert 0 <= eta and N * eta <= 1 / 2
assert all(rotation(z, 0, 0) == 1 and all(rotation(z, 0, i + 1) == 0 and rotation(z, i + 1, 0) == 0 for i in range(N)) for z in range(2))
assert all(abs(sum(rotation(z, k + 1, i + 1) * rotation(z, k + 1, j + 1) for k in range(N)) - delta(i, j)) <= eta
           for z in range(2) for i in range(N) for j in range(N))

# ---- The free orbitals from n on have energy at least -reserve(z, n). ----
assert all(0 < right(z, N) and onsite(z, N) == 0 and reserve(z, N) == 0 for z in range(2))
assert all(n == 0 or (psd(N + 1 - n, lambda i, j: filled(z, n, i, j))
                      and psd(N + 1 - n, lambda i, j: hopping(z, n + i, n + j) + filled(z, n, i, j))
                      and 2 * sum(filled(z, n, i, i) for i in range(N + 1 - n)) <= reserve(z, n))
           for z in range(2) for n in range(N))

# ---- The blocks' matrices. ----
def op(z: Nat, n: Nat, a: Nat, k: Nat, i: Nat, j: Nat) -> Real:
    return store(place(opbase(z, n, a, k), mult(z, n, a + sh(k % 3)), k, i, j))
def window(n: Nat, b: Nat, r: Nat, s: Nat, i: Nat, j: Nat) -> Real:
    return 0 if n == 0 else store(xbase(n, b) + tri(off1(0, n, b, r) + i, off1(0, n, b, s) + j))
def part1(z: Nat, n: Nat, b: Nat, x: Nat) -> Nat:
    return sum(1 if off1(z, n, b, u + 1) <= x else 0 for u in range(4))
def part2(n: Nat, b: Nat, x: Nat) -> Nat:
    return sum(1 if off2(n, b, u + 1) <= x else 0 for u in range(16))

assert all(mult(z, n, a) == 0 or (0 < a % 16 and a % 16 + 2 < 15 and a + 16 * 2 < A) for z in range(2) for n in range(N + 1) for a in range(A))
assert all(mult(z, 0, a) == (1 if a == 1 else 0) for z in range(2) for a in range(A))
assert all(mult(0, N, a) == 0 for a in range(A))
assert op(0, 0, 1, 3, 0, 0) == 1 and op(1, 0, 1, 3, 0, 0) == 1 and op(1, 0, 1, 0, 0, 0) == 0
assert final < A and 0 < mult(1, N, final) and op(1, N, final, 0, 0, 0) < 0
assert all(index(first(0, n, b, s, i) + p) < mult(0, n + 1, b)
           for n in range(N) for b in range(A) for s in range(4) for i in range(size1(0, n, b, s)) for p in range(count(0, n, b, s, i)))
assert all(index(first(1, n, b, s, i) + p) < size1(1, n, b, s)
           for n in range(N) for b in range(A + 16) for s in range(4) for i in range(mult(1, n + 1, b)) for p in range(count(1, n, b, s, i)))
# The three large tables below lay their blocks end to end.
assert all(locate(t, base(t, label(n, b, l)) + p) == label(n, b, l)
           for t in range(3) for n in range(N) for b in range(A) for l in range(4) for p in range(columns(t, n, b, l) * rows(t, n, b, l)))

# ---- The upper bound: a matrix product state. ----
def applied_at(n: Nat, b: Nat, l: Nat, j: Nat, x: Nat) -> Real:
    r = part1(1, n, b, x)
    i = x - off1(1, n, b, r)
    a = b - sh(r)
    def one(k: Nat, s: Nat) -> Real:
        f = first(1, n, b + sh(l % 3), s, j)
        o = opbase(1, n, a, k)
        m = mult(1, n, a + sh(k % 3))
        return sum(value(f + p) * store(place(o, m, k, i, index(f + p))) for p in range(count(1, n, b + sh(l % 3), s, j)))
    return sum(0 if coef(1, n, a % 16, k, l, r, s) == 0 else coef(1, n, a % 16, k, l, r, s) * one(k, s) for s in range(4) for k in range(4))
@table(base(1, N * A * 4))
def applied(p: Nat) -> Real:
    h = locate(1, p)
    m = rows(1, h // 4 // A, h // 4 % A, h % 4)
    return applied_at(h // 4 // A, h // 4 % A, h % 4, (p - base(1, h)) // m, (p - base(1, h)) % m)
def image_at(n: Nat, b: Nat, l: Nat, j: Nat, i: Nat) -> Real:
    def one(r: Nat) -> Real:
        f = first(1, n, b, r, i)
        o = base(1, label(n, b, l)) + j * rows(1, n, b, l) + off1(1, n, b, r)
        return sum(value(f + p) * applied(o + index(f + p)) for p in range(count(1, n, b, r, i)))
    return sum(one(r) for r in range(4))
@table(base(2, N * A * 4))
def image(p: Nat) -> Real:
    h = locate(2, p)
    m = rows(2, h // 4 // A, h // 4 % A, h % 4)
    return image_at(h // 4 // A, h // 4 % A, h % 4, (p - base(2, h)) // m, (p - base(2, h)) % m)
def excess(n: Nat, b: Nat, l: Nat, i: Nat, j: Nat) -> Real:
    return op(1, n + 1, b, l, i, j) - image(base(2, label(n, b, l)) + j * rows(2, n, b, l) + i)
def upper_entry(n: Nat, b: Nat, x: Nat, y: Nat) -> Real:
    u = part1(1, n + 1, b, x)
    v = part1(1, n + 1, b, y)
    return sum(fin((b - sh(u)) % 16, l, u, v) * excess(n, b - sh(u), l, x - off1(1, n + 1, b, u), y - off1(1, n + 1, b, v))
               if sh(l) + sh(v) == sh(u) else 0 for l in range(3))

assert all(psd(mult(1, n + 1, b), lambda i, j: excess(n, b, 3, i, j)) for n in range(N) for b in range(A))
assert all(psd(off1(1, n + 1, b, 4), lambda x, y: upper_entry(n, b, x, y)) for n in range(N) for b in range(A))

# ---- The lower bound: each step leaves behind two positive matrices. ----
def overlap_at(n: Nat, b: Nat, y: Nat, k: Nat) -> Real:
    s = part1(0, n, b, y)
    f = first(0, n, b, s, y - off1(0, n, b, s))
    o = opbase(0, n + 1, b, 3)
    return sum(value(f + p) * store(o + tri(k, index(f + p))) for p in range(count(0, n, b, s, y - off1(0, n, b, s))))
def window_at(n: Nat, b: Nat, y: Nat, x: Nat) -> Real:
    q = part2(n, b, y)
    j = y - off2(n, b, q)
    f = first(0, n, b - sh(q // 4), q % 4, j)
    o = xbase(n + 1, b)
    v = off1(0, n + 1, b, q // 4)
    return 0 if x < v else sum(value(f + p) * store(o + tri(x, v + index(f + p))) for p in range(count(0, n, b - sh(q // 4), q % 4, j)))
@table(base(0, N * A * 4))
def pulled(p: Nat) -> Real:
    h = locate(0, p)
    m = rows(0, h // 4 // A, h // 4 % A, h % 4)
    return (window_at(h // 4 // A, h // 4 % A, (p - base(0, h)) // m, (p - base(0, h)) % m) if h % 4 == 0
            else overlap_at(h // 4 // A, h // 4 % A, (p - base(0, h)) // m, (p - base(0, h)) % m))
def pull(n: Nat, b: Nat, s: Nat, i: Nat, o: Nat) -> Real:
    f = first(0, n, b, s, i)
    return sum(value(f + p) * pulled(o + index(f + p)) for p in range(count(0, n, b, s, i)))
def overlap_entry(n: Nat, b: Nat, x: Nat, y: Nat) -> Real:
    r = part1(0, n, b, x)
    s = part1(0, n, b, y)
    i = x - off1(0, n, b, r)
    return 2 * ((op(0, n, b - sh(r), 3, i, y - off1(0, n, b, s)) if r == s else 0)
                - pull(n, b, r, i, base(0, label(n, b, 1)) + y * rows(0, n, b, 1) + 0))

def back(p: Nat, u: Nat) -> Nat:
    t = sh(p % 4) + sh(p // 4)
    return 0 if t == sh(0) + sh(u) else 1 if t == sh(1) + sh(u) else 2 if t == sh(2) + sh(u) else 3 if t == sh(3) + sh(u) else 4
def parent(b: Nat, p: Nat) -> Nat:
    return b - sh(p // 4) - sh(p % 4)
def loc(n: Nat, b: Nat, p: Nat, q: Nat) -> Real:
    return sum(coef(0, n, parent(b, p) % 16, 3, l, p % 4, q % 4) * fin((b - sh(p // 4)) % 16, l, p // 4, q // 4) for l in range(3))
def lower_entry(n: Nat, b: Nat, x: Nat, y: Nat) -> Real:
    p = part2(n, b, x)
    q = part2(n, b, y)
    i = x - off2(n, b, p)
    j = y - off2(n, b, q)
    return (2 * (sum(gate(n, parent(b, p) % 16, p % 4, p // 4, back(p, u), u) * gate(n, parent(b, q) % 16, q % 4, q // 4, back(q, u), u)
                     * window(n, b - sh(u), back(p, u), back(q, u), i, j) if back(p, u) < 4 and back(q, u) < 4 else 0 for u in range(4))
                 - pull(n, b - sh(p // 4), p % 4, i, base(0, label(n, b, 0)) + y * rows(0, n, b, 0) + off1(0, n + 1, b, p // 4)))
            + ((loc(n, b, p, q) + loc(n, b, q, p)) * op(0, n, parent(b, p), 3, i, j) if sh(p % 4) + sh(p // 4) == sh(q % 4) + sh(q // 4) else 0))

# A quadratic form is given by its lower triangle, with the entries off the diagonal doubled.
assert all(psd(off1(0, n, b, 4), lambda x, y: overlap_entry(n, b, x, y) if y < x else overlap_entry(n, b, x, y) / 2 if y == x else 0)
           for n in range(N) for b in range(A))
assert all(psd(off2(n, b, 16), lambda x, y: lower_entry(n, b, x, y) if y < x else lower_entry(n, b, x, y) / 2 if y == x else 0)
           for n in range(N) for b in range(A))

# ---- The bounds. ----
def middle(z: Nat) -> Real:
    return 2 * sum(energy(z, j) for j in range(M)) - reserve(z, 0)
def slack(z: Nat) -> Real:
    m = real(M)
    return mismatch(z) + 2 * eta * (sum(abs(energy(z, j)) for j in range(M)) + (2 * m ** 2 * (6 * m + 1) + 4 * abs(dhybridization) * m * (m * m + m + 1)))
assert lower <= middle(0) - slack(0)
assert middle(1) + slack(1) <= upper
```

The certificate's arrays, by value or by size: sizes = [83, 1362, 1313, 156, 0, 12, 40, 71168]; saved: 16 × 71169; mult: 2 × 167 × 1394; band: 2 × 6 × 83 × 4; shifts: 166; parameter: 2 × 3 × 167 × 2; gamma: 3 × 166; tail: 136285; tailsize: 166 × 3; tailscale: 166 × 3; settings: 166 × 8; stateexp: 42683; vectorexp: 42683; factorexp: 159928; rowexp: 159928; tileexp: 122017; frequency: 768 × 128; stream: 4467663; digits: 4948953.

## Proof

Comments that start with `-->` or `/->` are Lean's own output: what is new in the first goal and its hypotheses before the next tactic, apart from very long entries. In them, … is a subterm that hasn't changed since that goal or hypothesis was last shown.

```lean
/-! # Fermions on an abstract one-particle space -/
noncomputable section
namespace AIM
open Finset
open scoped RealInnerProductSpace

variable {O E : Type} [NormedAddCommGroup O] [InnerProductSpace ℝ O]
  [NormedAddCommGroup E] [InnerProductSpace ℝ E]

abbrev Form (E : Type) [AddCommGroup E] [Module ℝ E] := E →ₗ[ℝ] E →ₗ[ℝ] ℝ

/-- `c σ f` removes an electron of spin `σ` from the orbital `f`, and `d σ f` adds one. -/
structure CAR (O E : Type) [NormedAddCommGroup O] [InnerProductSpace ℝ O]
    [NormedAddCommGroup E] [InnerProductSpace ℝ E] where
  c : Fin 2 → O →ₗ[ℝ] E →ₗ[ℝ] E
  d : Fin 2 → O →ₗ[ℝ] E →ₗ[ℝ] E
  adj : ∀ σ f x y, ⟪c σ f x, y⟫ = ⟪x, d σ f y⟫
  cc : ∀ σ τ f g x, c σ f (c τ g x) = -c τ g (c σ f x)
  cd : ∀ σ τ f g x, c σ f (d τ g x) = (if σ = τ then ⟪f, g⟫ else 0) • x - d τ g (c σ f x)

def ip : Form E := innerₗ E
@[simp] lemma ip_apply (x y : E) : ip x y = ⟪x, y⟫ := rfl

lemma eq_zero_of_neg {x : E} (h : x = -x) : x = 0 := by
  have : (2 : ℝ) • x = 0 := by rw [two_smul]; nth_rw 1 [h]; simp
  simpa using this

namespace CAR
variable (C : CAR O E)

lemma adj' (σ f x y) : ⟪C.d σ f x, y⟫ = ⟪x, C.c σ f y⟫ := by
  rw [real_inner_comm, ← C.adj, real_inner_comm]
lemma dd (σ τ f g x) : C.d σ f (C.d τ g x) = -C.d τ g (C.d σ f x) := by
  apply ext_inner_right ℝ; intro y
  --> y : E  ⊢ ⟪((C.d σ) f) (((C.d τ) g) x), y⟫ = ⟪-((C.d τ) g) (((C.d σ) f) x), y⟫
  simp only [inner_neg_left, adj']; rw [C.cc]; /-> ⊢ ⟪x, -((C.c σ) f) (((C.c τ) g) y)⟫ = -⟪x, ((C.c σ) f) (((C.c τ) g) y)⟫ -/ simp
@[simp] lemma c_sq (σ f x) : C.c σ f (C.c σ f x) = 0 := eq_zero_of_neg (C.cc ..)
@[simp] lemma d_sq (σ f x) : C.d σ f (C.d σ f x) = 0 := eq_zero_of_neg (C.dd ..)

/-- Exchanges electrons and holes. -/
def dual : CAR O E where
  c := C.d
  d := C.c
  adj := C.adj'
  cc := C.dd
  cd σ τ f g x := by rw [C.cd, real_inner_comm]; /-> ⊢ ((C.d σ) f) (((C.c τ) g) x) = (if σ = τ then ⟪g, f⟫ else 0) • x - ((if τ = σ then ⟪g, f⟫ else 0) • x - ((C.d σ) f) (((C.c τ) g) x)) -/ simp [eq_comm]

lemma cross (σ f g x) : ⟪C.c σ f x, C.c σ g x⟫ + ⟪C.d σ f x, C.d σ g x⟫ = ⟪f, g⟫ * ⟪x, x⟫ := by
  rw [real_inner_comm, C.adj, C.adj', C.cd]; /-> ⊢ ⟪x, ((C.d σ) g) (((C.c σ) f) x)⟫ + ⟪x, (if σ = σ then ⟪f, g⟫ else 0) • x - ((C.d σ) g) (((C.c σ) f) x)⟫ = ⟪f, g⟫ * ⟪x, x⟫ -/ simp [inner_sub_right, inner_smul_right]

lemma norm_c (σ f x) : ‖C.c σ f x‖ ≤ ‖f‖ * ‖x‖ := by
  have := C.cross σ f f x
  --> this : ⟪((C.c σ) f) x, ((C.c σ) f) x⟫ + ⟪((C.d σ) f) x, ((C.d σ) f) x⟫ = ⟪f, f⟫ * ⟪x, x⟫
  simp only [real_inner_self_eq_norm_sq] at this
  --> this : ‖((C.c σ) f) x‖ ^ 2 + ‖((C.d σ) f) x‖ ^ 2 = ‖f‖ ^ 2 * ‖x‖ ^ 2
  apply le_of_sq_le_sq _ (by positivity)
  --> ⊢ ‖((C.c σ) f) x‖ ^ 2 ≤ (‖f‖ * ‖x‖) ^ 2
  nlinarith [sq_nonneg ‖C.d σ f x‖]

/-- The hopping from `g` to `f`, summed over spin. -/
def hp (f g : O) : Form E := ∑ σ, ip.compl₁₂ (C.c σ f) (C.c σ g)
lemma hp_apply (f g x y) : C.hp f g x y = ⟪C.c 0 f x, C.c 0 g y⟫ + ⟪C.c 1 f x, C.c 1 g y⟫ := by
  simp [hp]
/-- The double occupancy of `f`. -/
def dbl (f : O) : Form E := ip.compl₁₂ (C.c 1 f ∘ₗ C.c 0 f) (C.c 1 f ∘ₗ C.c 0 f)
lemma dbl_apply (f x y) : C.dbl f x y = ⟪C.c 1 f (C.c 0 f x), C.c 1 f (C.c 0 f y)⟫ := rfl

/-- The one-particle density matrix of `x`. -/
def den (x : E) : Form O := ∑ σ, ip.compl₁₂ ((C.c σ).flip x) ((C.c σ).flip x)
lemma den_apply (f g x) : C.den x f g = ⟪C.c 0 f x, C.c 0 g x⟫ + ⟪C.c 1 f x, C.c 1 g x⟫ := by
  simp [den]
lemma hp_self (f g x) : C.hp f g x x = C.den x f g := by rw [hp_apply, den_apply]
lemma den_symm (x f g) : C.den x f g = C.den x g f := by simp only [den_apply, real_inner_comm]
lemma den_nonneg (x f) : 0 ≤ C.den x f f := by
  rw [den_apply]; /-> ⊢ 0 ≤ ⟪((C.c 0) f) x, ((C.c 0) f) x⟫ + ⟪((C.c 1) f) x, ((C.c 1) f) x⟫ -/ exact add_nonneg real_inner_self_nonneg real_inner_self_nonneg
lemma den_dual (x f g) : C.dual.den x f g = 2 * ⟪f, g⟫ * ⟪x, x⟫ - C.den x f g := by
  simp only [den_apply, dual]; /-> ⊢ ⟪((C.d 0) f) x, ((C.d 0) g) x⟫ + ⟪((C.d 1) f) x, ((C.d 1) g) x⟫ = 2 * ⟪f, g⟫ * ⟪x, x⟫ - (⟪((C.c 0) f) x, ((C.c 0) g) x⟫ + ⟪((C.c 1) f) x, ((C.c 1) g) x⟫) -/ linarith [C.cross 0 f g x, C.cross 1 f g x]
lemma den_le (x f g) : |C.den x f g| ≤ 2 * (‖f‖ * ‖g‖) * ⟪x, x⟫ := by
  have h σ : |⟪C.c σ f x, C.c σ g x⟫| ≤ (‖f‖ * ‖x‖) * (‖g‖ * ‖x‖) :=
    (abs_real_inner_le_norm _ _).trans (by gcongr <;> apply norm_c)
  rw [den_apply, real_inner_self_eq_norm_sq]
  --> ⊢ |⟪((C.c 0) f) x, ((C.c 0) g) x⟫ + ⟪((C.c 1) f) x, ((C.c 1) g) x⟫| ≤ 2 * (‖f‖ * ‖g‖) * ‖x‖ ^ 2
  exact (abs_add_le _ _).trans (by linarith [h 0, h 1])

/-- The projection on the states in which `f` is empty. -/
def P (f : O) : E →ₗ[ℝ] E := C.c 0 f ∘ₗ C.d 0 f ∘ₗ C.c 1 f ∘ₗ C.d 1 f
lemma P_apply (f x) : C.P f x = C.c 0 f (C.d 0 f (C.c 1 f (C.d 1 f x))) := rfl

variable {f g : O}
lemma c_P (h : ⟪f, f⟫ = 1) (σ x) : C.c σ f (C.P f x) = 0 := by
  fin_cases σ <;> simp [-inner_self_eq_norm_sq_to_K, P_apply, C.cd, h, C.cc 0 1 f f, C.dd 1 0 f f]
lemma P_fix (h : ⟪f, f⟫ = 1) {x} (hx : ∀ σ, C.c σ f x = 0) : C.P f x = x := by
  simp [-inner_self_eq_norm_sq_to_K, P_apply, C.cd, h, hx]
lemma P_symm (h : ⟪f, f⟫ = 1) (x y) : ⟪C.P f x, y⟫ = ⟪x, C.P f y⟫ := by
  simp only [P_apply, C.adj, C.adj']; congr 1
  --> ⊢ ((C.c 1) f) (((C.d 1) f) (((C.c 0) f) (((C.d 0) f) y))) = ((C.c 0) f) (((C.d 0) f) (((C.c 1) f) (((C.d 1) f) y)))
  simp [-inner_self_eq_norm_sq_to_K, C.cd, h, C.cc 0 1 f f, C.dd 1 0 f f]; /-> ⊢ y - ((C.d 1) f) (((C.c 1) f) y) + (((C.d 0) f) (((C.d 1) f) (((C.c 1) f) (((C.c 0) f) y))) - ((C.d 0) f) (((C.c 0) f) y)) = y - ((C.d 0) f) (((C.c 0) f) y) - (((C.d 1) f) (((C.c 1) f) y) - ((C.d 0) f) (((C.d 1) f) (((C.c 1) f) (((C.c 0) f) y)))) -/ abel
lemma P_d (h : ⟪f, f⟫ = 1) (σ x) : C.P f (C.d σ f x) = 0 := by
  apply ext_inner_right ℝ; intro y
  --> y : E  ⊢ ⟪(C.P f) (((C.d σ) f) x), y⟫ = ⟪0, y⟫
  rw [C.P_symm h, adj', C.c_P h]; /-> ⊢ ⟪x, 0⟫ = ⟪0, y⟫ -/ simp
lemma c_P_comm (h : ⟪g, f⟫ = 0) (σ x) : C.c σ g (C.P f x) = C.P f (C.c σ g x) := by
  simp [P_apply, C.cc σ _ g f, C.cd σ _ g f, h]

lemma P_rot {g b : O} {c s : ℝ} (hg : ⟪g, g⟫ = 1) (hb : ⟪b, b⟫ = 1) (h : ⟪g, b⟫ = 0)
    (hc : c ^ 2 + s ^ 2 = 1) (x) :
    C.P ((-s) • g + c • b) (C.P (c • g + s • b) x) = C.P b (C.P g x) := by
  have h' : ⟪b, g⟫ = 0 := by rwa [real_inner_comm]
  have hi (p q r t : ℝ) : ⟪p • g + q • b, r • g + t • b⟫ = p * r + q * t := by
    simp only [inner_add_left, inner_add_right, real_inner_smul_left, real_inner_smul_right, hg, hb, h, h']; /-> ⊢ r * (p * 1) + r * (q * 0) + (t * (p * 0) + t * (q * 1)) = p * r + q * t -/ ring
  have hf : ⟪c • g + s • b, c • g + s • b⟫ = 1 := by rw [hi]; /-> ⊢ c * c + s * s = 1 -/ linarith
  have he : ⟪(-s) • g + c • b, (-s) • g + c • b⟫ = 1 := by rw [hi]; /-> ⊢ -s * -s + c * c = 1 -/ linarith
  have hfe : ⟪c • g + s • b, (-s) • g + c • b⟫ = 0 := by rw [hi]; /-> ⊢ c * -s + s * c = 0 -/ ring
  have key (u v : O) (hu : ⟪u, u⟫ = 1) (hv : ⟪v, v⟫ = 1) (huv : ⟪u, v⟫ = 0) (p q : ℝ) (w)
      (hw : w = p • u + q • v) (h1 : ⟪w, w⟫ = 1) (x) : C.P w (C.P v (C.P u x)) = C.P v (C.P u x) := by
    apply C.P_fix h1; intro σ
    --> σ : Fin 2  ⊢ ((C.c σ) w) ((C.P v) ((C.P u) x)) = 0
    simp [hw, C.c_P hv, C.c_P_comm huv, C.c_P hu]
  have k1 := key _ _ hf he hfe c (-s) g (by match_scalars <;> linarith) hg x
  --> k1 : (C.P g) ((C.P (-s • g + c • b)) ((C.P (c • g + s • b)) x)) = (C.P (-s • g + c • b)) ((C.P (c • g + s • b)) x)
  have k2 := key _ _ hf he hfe s c b (by match_scalars <;> linarith) hb x
  --> k2 : (C.P b) ((C.P (-s • g + c • b)) ((C.P (c • g + s • b)) x)) = (C.P (-s • g + c • b)) ((C.P (c • g + s • b)) x)
  apply ext_inner_right ℝ; intro y
  --> y : E  ⊢ ⟪(C.P (-s • g + c • b)) ((C.P (c • g + s • b)) x), y⟫ = ⟪(C.P b) ((C.P g) x), y⟫
  rw [← k2, ← k1]
  --> ⊢ ⟪(C.P b) ((C.P g) ((C.P (-s • g + c • b)) ((C.P (c • g + s • b)) x))), y⟫ = ⟪(C.P b) ((C.P g) x), y⟫
  simp only [C.P_symm hb, C.P_symm hg, C.P_symm he, C.P_symm hf]
  --> ⊢ ⟪x, (C.P (c • g + s • b)) ((C.P (-s • g + c • b)) ((C.P g) ((C.P b) y)))⟫ = ⟪x, (C.P g) ((C.P b) y)⟫
  rw [key b g hb hg h' c (-s) _ (add_comm _ _) he, key b g hb hg h' s c _ (add_comm _ _) hf]

/-- The forms whose operators commute with the orbital `g`. -/
def Comm (g : O) : Submodule ℝ (Form E) where
  carrier := {β | ∀ σ x y, β (C.c σ g x) y = β x (C.d σ g y) ∧ β (C.d σ g x) y = β x (C.c σ g y)}
  zero_mem' := by simp
  add_mem' {a b} ha hb σ x y := by simp [(ha σ x y), (hb σ x y)]
  smul_mem' r a ha σ x y := by simp [(ha σ x y)]

lemma ip_comm (g) : ip ∈ C.Comm g := fun _ _ _ => ⟨C.adj .., C.adj' ..⟩
lemma hp_comm {f' : O} (h : ⟪f, g⟫ = 0) (h' : ⟪f', g⟫ = 0) : C.hp f f' ∈ C.Comm g := by
  intro σ x y
  --> σ : Fin 2;  x y : E
  --> ⊢ ((C.hp f f') (((C.c σ) g) x)) y = ((C.hp f f') x) (((C.d σ) g) y) ∧ ((C.hp f f') (((C.d σ) g) x)) y = ((C.hp f f') x) (((C.c σ) g) y)
  simp [hp_apply, C.cc _ σ f g, C.cc _ σ f' g, C.cd _ σ f g, C.cd _ σ f' g, h, h', C.adj σ g, C.adj' σ g]
lemma dbl_comm (h : ⟪f, g⟫ = 0) : C.dbl f ∈ C.Comm g := by
  intro σ x y
  --> σ : Fin 2;  x y : E
  --> ⊢ ((C.dbl f) (((C.c σ) g) x)) y = ((C.dbl f) x) (((C.d σ) g) y) ∧ ((C.dbl f) (((C.d σ) g) x)) y = ((C.dbl f) x) (((C.c σ) g) y)
  simp [dbl_apply, C.cc _ σ f g, C.cd _ σ f g, h, C.adj σ g, C.adj' σ g]

lemma complete (h : ⟪f, f⟫ = 1) {β : Form E} (hβ : β ∈ C.Comm f) (x y) :
    β x y = β (C.P f x) (C.P f y) + (β (C.P f (C.c 0 f x)) (C.P f (C.c 0 f y))
      + β (C.P f (C.c 1 f x)) (C.P f (C.c 1 f y)))
      + β (C.P f (C.c 1 f (C.c 0 f x))) (C.P f (C.c 1 f (C.c 0 f y))) := by
  simp only [P_apply, fun σ x y => (hβ σ x y).1, fun σ x y => (hβ σ x y).2]
  rw [← map_add, ← map_add, ← map_add]; congr 1
  simp [-inner_self_eq_norm_sq_to_K, C.cd, h, C.cc 0 1 f f, C.dd 1 0 f f]
  --> ⊢ y = y - ((C.d 1) f) (((C.c 1) f) y) + (((C.d 0) f) (((C.d 1) f) (((C.c 1) f) (((C.c 0) f) y))) - ((C.d 0) f) (((C.c 0) f) y)) + (((C.d 0) f) (((C.c 0) f) y) - ((C.d 0) f) (((C.d 1) f) (((C.c 1) f) (((C.c 0) f) y))) + (((C.d 1) f) (((C.c 1) f) y) + -((C.d 0) f) (((C.d 1) f) (((C.c 1) f) (((C.c 0) f) y))))) + ((C.d 0) f) (((C.d 1) f) (((C.c 1) f) (((C.c 0) f) y)))
  try abel

end CAR
end AIM
end

/-! # Spin multiplets
A multiplet of dimension `d` is a list `x 0, …, x (d-1)` of vectors. Reading one orbital splits it into four
multiplets, `K f d s x` for the steps `s < 4`. -/
noncomputable section
namespace AIM
open Finset
open scoped RealInnerProductSpace

variable {O E : Type} [NormedAddCommGroup O] [InnerProductSpace ℝ O]
  [NormedAddCommGroup E] [InnerProductSpace ℝ E]

def dn (d s : ℕ) : ℕ := if s = 1 then d + 1 else if s = 2 then d - 1 else d
/-- How a step changes a sector's label. -/
def sh (s : ℕ) : ℕ := if s < 2 then s else s + 13
def wt (d r : ℕ) : ℝ := if r = 1 then -(√(d + 1) / √d) else if r = 2 then √(d - 1) / √d else 0
def sg (r : ℕ) : ℝ := if r = 3 then 1 else if r = 0 then -1 else 0
def fin (d k r s : ℕ) : ℝ :=
  if k = 0 then (if r = s then 1 else 0) else if r = k ∧ s = 0 then 1
  else if r = 3 ∧ s + k = 3 then wt d k else 0
def thr (d k l r s : ℕ) : ℝ :=
  if l = k ∧ r = s then (if k = 0 ∨ r % 3 = 0 then 1 else if r = k then -1 else wt d 1 * wt d 2)
  else if k * l = 2 ∧ r = k ∧ s = l then wt d k ^ 2 - 1 else 0
def gate (c s : ℝ) (d t u r e : ℕ) : ℝ :=
  if sh t + sh u ≠ sh r + sh e then 0 else if r = e then 1
  else if r + e ≠ 3 then (if t = r then c else if e % 3 = 0 then s else -s)
  else (if t = r then 1 else 0) - s * s * (sg r * sg t + wt d r * wt d t) + c * s * (sg r * wt d t - wt d r * sg t)
def start (d l r s : ℕ) : ℝ := ∑ k ∈ range 2, ∑ e ∈ range 4, thr d (k + 1) l r e * fin d (k + 1) s e

def mult (β : Form E) (d : ℕ) : Form (ℕ → E) :=
  ∑ μ ∈ range d, β.compl₁₂ (LinearMap.proj μ) (LinearMap.proj μ)
lemma mult_apply (β : Form E) (d x y) : mult β d x y = ∑ μ ∈ range d, β (x μ) (y μ) := by simp [mult]
lemma mult_congr (β : Form E) {d} {x x' y y' : ℕ → E} (h : ∀ μ < d, x μ = x' μ) (h' : ∀ μ < d, y μ = y' μ) :
    mult β d x y = mult β d x' y' := by
  simp only [mult_apply]; /-> ⊢ ∑ μ ∈ range d, (β (x μ)) (y μ) = ∑ μ ∈ range d, (β (x' μ)) (y' μ) -/ exact sum_congr rfl fun μ hμ => by rw [h μ (mem_range.1 hμ), h' μ (mem_range.1 hμ)]
lemma mult_nonneg {β : Form E} (h : ∀ x, 0 ≤ β x x) (d x) : 0 ≤ mult β d x x := by
  rw [mult_apply]; /-> ⊢ 0 ≤ ∑ μ ∈ range d, (β (x μ)) (x μ) -/ exact sum_nonneg fun _ _ => h _
lemma mult_symm (d) (x y : ℕ → E) : mult (E := E) ip d x y = mult (E := E) ip d y x := by
  simp only [mult_apply, ip_apply, real_inner_comm]

def up (d : ℕ) (u v : ℕ → E) (μ : ℕ) : E := (√μ / √d) • u (μ - 1) + (√(d - μ) / √d) • v μ
def down (d : ℕ) (u v : ℕ → E) (μ : ℕ) : E := (√(d - (μ + 1)) / √d) • u μ - (√(μ + 1) / √d) • v (μ + 1)

lemma cg_norm {d μ : ℕ} (h : μ < d) : (√(μ + 1) / √d) ^ 2 + (√(d - (μ + 1)) / √d) ^ 2 = 1 := by
  have h1 : (μ : ℝ) + 1 ≤ d := by exact_mod_cast h
  have : (0 : ℝ) < d := lt_of_lt_of_le (by positivity) h1
  rw [div_pow, div_pow, Real.sq_sqrt (by positivity), Real.sq_sqrt (by positivity), Real.sq_sqrt (by linarith)]
  --> ⊢ (↑μ + 1) / ↑d + (↑d - (↑μ + 1)) / ↑d = 1
  field_simp; /-> ⊢ ↑μ + 1 + (↑d - (↑μ + 1)) = ↑d -/ ring

lemma cg_complete (β : Form E) {d : ℕ} (hd : 0 < d) (u v u' v' : ℕ → E) :
    mult β (d + 1) (up d u v) (up d u' v') + mult β (d - 1) (down d u v) (down d u' v')
      = ∑ μ ∈ range d, (β (u μ) (u' μ) + β (v μ) (v' μ)) := by
  have h0 : √(d : ℝ) ≠ 0 := by positivity
  have key : ∀ μ ∈ range (d - 1), β (up d u v (μ + 1)) (up d u' v' (μ + 1)) + β (down d u v μ) (down d u' v' μ)
      = β (u μ) (u' μ) + β (v (μ + 1)) (v' (μ + 1)) := by
    intro μ hμ
    --> μ : ℕ;  hμ : μ ∈ range (d - 1)
    have := cg_norm (d := d) (μ := μ) (by rw [mem_range] at hμ; /-> hμ : μ < d - 1  ⊢ μ < d -/ omega)
    --> this : (√(↑μ + 1) / √↑d) ^ 2 + (√(↑d - (↑μ + 1)) / √↑d) ^ 2 = 1
    simp only [up, down, map_add, map_sub, map_smul, LinearMap.add_apply, LinearMap.sub_apply,
      LinearMap.smul_apply, smul_eq_mul, Nat.add_sub_cancel, Nat.cast_add, Nat.cast_one]
    linear_combination (β (u μ) (u' μ) + β (v (μ + 1)) (v' (μ + 1))) * this
  have a (u v : ℕ → E) : up d u v 0 = v 0 := by simp [up, h0]
  have b (u v : ℕ → E) : up d u v d = u (d - 1) := by simp [up, h0]
  have key := sum_congr rfl key
  --> key : ∑ x ∈ range (d - 1), ((β (up d u v (x + 1))) (up d u' v' (x + 1)) + (β (down d u v x)) (down d u' v' x)) = ∑ x ∈ range (d - 1), ((β (u x)) (u' x) + (β (v (x + 1))) (v' (x + 1)))
  simp only [mult_apply, sum_add_distrib] at key ⊢
  --> key : ∑ x ∈ range (d - 1), … + ∑ x ∈ range (d - 1), (β (down d u v x)) (down d u' v' x) = ∑ x ∈ range (d - 1), (β (u x)) (u' x) + ∑ x ∈ range (d - 1), (β (v (x + 1))) (v' (x + 1))
  --> ⊢ ∑ μ ∈ range (d + 1), (β (up d u v μ)) (up d u' v' μ) + ∑ μ ∈ range (d - 1), (β (down d u v μ)) (down d u' v' μ) = ∑ x ∈ range d, (β (u x)) (u' x) + ∑ x ∈ range d, (β (v x)) (v' x)
  rw [sum_range_succ, b, b]
  --> ⊢ ∑ x ∈ range d, (β (up d u v x)) (up d u' v' x) + (β (u (d - 1))) (u' (d - 1)) + … = …
  obtain ⟨e, rfl⟩ : ∃ e, d = e + 1 := ⟨d - 1, by omega⟩
  --> ⊢ ∑ x ∈ range (e + 1), (β (up (e + 1) u v x)) (up (e + 1) u' v' x) + (β (u (e + 1 - 1))) (u' (e + 1 - 1)) + ∑ μ ∈ range (e + 1 - 1), (β (down (e + 1) u v μ)) (down (e + 1) u' v' μ) = ∑ x ∈ range (e + 1), (β (u x)) (u' x) + ∑ x ∈ range (e + 1), (β (v x)) (v' x)
  rw [sum_range_succ', a, a, sum_range_succ, sum_range_succ' (fun μ => β (v μ) (v' μ))]
  --> ⊢ ∑ k ∈ range e, (β (up (e + 1) u v (k + 1))) (up (e + 1) u' v' (k + 1)) + (β (v 0)) (v' 0) + … + … = ∑ x ∈ range e, (β (u x)) (u' x) + (β (u e)) (u' e) + (∑ k ∈ range e, (β (v (k + 1))) (v' (k + 1)) + (β (v 0)) (v' 0))
  simp only [Nat.add_sub_cancel] at key ⊢
  --> key : ∑ x ∈ range e, … + ∑ x ∈ range e, … = ∑ x ∈ range e, (β (u x)) (u' x) + ∑ x ∈ range e, (β (v (x + 1))) (v' (x + 1))
  --> ⊢ … + (β (u e)) (u' e) + ∑ x ∈ range e, (β (down (e + 1) u v x)) (down (e + 1) u' v' x) = …
  linarith

lemma cg_onto {d : ℕ} (hd : 0 < d) (S : Submodule ℝ E) (p q : ℕ → E) (hp : ∀ μ, p μ ∈ S) (hq : ∀ μ, q μ ∈ S) :
    ∃ u v : ℕ → E, (∀ μ, u μ ∈ S) ∧ (∀ μ, v μ ∈ S) ∧ (∀ μ < d + 1, up d u v μ = p μ) ∧ ∀ μ < d - 1, down d u v μ = q μ := by
  have h0 : √(d : ℝ) ≠ 0 := by positivity
  refine ⟨fun μ => (√(μ + 1) / √d) • p (μ + 1) + (√(d - (μ + 1)) / √d) • q μ,
    fun μ => (√(d - μ) / √d) • p μ - (√μ / √d) • q (μ - 1),
    fun μ => S.add_mem (S.smul_mem _ (hp _)) (S.smul_mem _ (hq _)),
    fun μ => S.sub_mem (S.smul_mem _ (hp _)) (S.smul_mem _ (hq _)), ?_, ?_⟩
  --> ⊢ ∀ μ < d + 1, up d (fun μ => (√(↑μ + 1) / √↑d) • p (μ + 1) + (√(↑d - (↑μ + 1)) / √↑d) • q μ) (fun μ => (√(↑d - ↑μ) / √↑d) • p μ - (√↑μ / √↑d) • q (μ - 1)) μ = p μ
  · rintro (_ | μ) h
    --> h : 0 < d + 1  ⊢ up d … … 0 = p 0
    · simp [up, h0]
    --> μ : ℕ;  h : μ + 1 < d + 1  ⊢ up d … … (μ + 1) = p (μ + 1)
    · have := cg_norm (d := d) (μ := μ) (by omega)
      --> this : (√(↑μ + 1) / √↑d) ^ 2 + (√(↑d - (↑μ + 1)) / √↑d) ^ 2 = 1
      simp only [up, Nat.add_sub_cancel, Nat.cast_add, Nat.cast_one]
      --> ⊢ (√(↑μ + 1) / √↑d) • ((√(↑μ + 1) / √↑d) • p (μ + 1) + (√(↑d - (↑μ + 1)) / √↑d) • q μ) + (√(↑d - (↑μ + 1)) / √↑d) • ((√(↑d - (↑μ + 1)) / √↑d) • p (μ + 1) - (√(↑μ + 1) / √↑d) • q μ) = p (μ + 1)
      match_scalars <;> linarith
  --> ⊢ ∀ μ < d - 1, down d (fun μ => (√(↑μ + 1) / √↑d) • p (μ + 1) + (√(↑d - (↑μ + 1)) / √↑d) • q μ) (fun μ => (√(↑d - ↑μ) / √↑d) • p μ - (√↑μ / √↑d) • q (μ - 1)) μ = q μ
  · intro μ h
    --> μ : ℕ;  h : μ < d - 1
    have := cg_norm (d := d) (μ := μ) (by omega)
    --> this : (√(↑μ + 1) / √↑d) ^ 2 + (√(↑d - (↑μ + 1)) / √↑d) ^ 2 = 1
    simp only [down, Nat.add_sub_cancel, Nat.cast_add, Nat.cast_one]
    --> ⊢ (√(↑d - (↑μ + 1)) / √↑d) • ((√(↑μ + 1) / √↑d) • p (μ + 1) + (√(↑d - (↑μ + 1)) / √↑d) • q μ) - (√(↑μ + 1) / √↑d) • ((√(↑d - (↑μ + 1)) / √↑d) • p (μ + 1) - (√(↑μ + 1) / √↑d) • q μ) = q μ
    match_scalars <;> linarith

lemma wt_sq {d : ℕ} (hd : 0 < d) : wt d 1 ^ 2 + wt d 2 ^ 2 = 2 := by
  have : (1 : ℝ) ≤ d := by exact_mod_cast hd
  norm_num [wt, div_pow]
  --> ⊢ √(↑d + 1) ^ 2 / ↑d + √(↑d - 1) ^ 2 / ↑d = 2
  rw [Real.sq_sqrt (by positivity), Real.sq_sqrt (by linarith)]; field_simp; /-> ⊢ ↑d + 1 + (↑d - 1) = ↑d * 2 -/ ring
@[simp] lemma wt_zero (d) : wt d 0 = 0 := by simp [wt]
@[simp] lemma wt_three (d) : wt d 3 = 0 := by simp [wt]

lemma sum4 {M} [AddCommMonoid M] (f : ℕ → M) : ∑ i ∈ range 4, f i = f 0 + f 1 + f 2 + f 3 := by
  simp [sum_range_succ]
lemma sum3 {M} [AddCommMonoid M] (f : ℕ → M) : ∑ i ∈ range 3, f i = f 0 + f 1 + f 2 := by
  simp [sum_range_succ]
lemma sum2 {M} [AddCommMonoid M] (f : ℕ → M) : ∑ i ∈ range 2, f i = f 0 + f 1 := by
  simp [sum_range_succ]

namespace CAR
variable (C : CAR O E)

/-- Removes no electron, one electron (raising or lowering the spin), or two. -/
def M (f : O) (d s : ℕ) (x : ℕ → E) (μ : ℕ) : E :=
  if s = 0 then x μ else if s = 1 then up d (fun ν => C.c 0 f (x ν)) (fun ν => C.c 1 f (x ν)) μ
  else if s = 2 then down d (fun ν => C.c 0 f (x ν)) (fun ν => C.c 1 f (x ν)) μ else C.c 1 f (C.c 0 f (x μ))

def ML (f : O) (d s : ℕ) : (ℕ → E) →ₗ[ℝ] ℕ → E where
  toFun := C.M f d s
  map_add' x y := by ext μ; simp only [M, up, down, Pi.add_apply, map_add]; /-> μ : ℕ  ⊢ (long) -/ split_ifs <;> module
  map_smul' r x := by ext μ; simp only [M, up, down, Pi.smul_apply, map_smul, RingHom.id_apply]; split_ifs <;> module

def K (f : O) (d s : ℕ) : (ℕ → E) →ₗ[ℝ] ℕ → E := (C.P f).compLeft ℕ ∘ₗ C.ML f d s
lemma K_apply (f d s x μ) : C.K f d s x μ = C.P f (C.M f d s x μ) := rfl
/-- The overlap for `k = 0`, and the coupling to the orbital `f` for `k = 1, 2`. -/
def cpl (f : O) (d k : ℕ) : Form (ℕ → E) := mult (E := E) ip (dn d k) ∘ₗ C.ML f d k
lemma cpl_apply (f d k x y) : C.cpl f d k x y = mult (E := E) ip (dn d k) (C.M f d k x) y := rfl
@[simp] lemma M_zero (f d x) : C.M f d 0 x = x := rfl
lemma cpl_zero (f d x y) : C.cpl f d 0 x y = mult (E := E) ip d x y := rfl

lemma M_congr (f) {d} (s) {x y : ℕ → E} (hd : 0 < d) (h : ∀ μ < d, x μ = y μ) : ∀ μ < dn d s, C.M f d s x μ = C.M f d s y μ := by
  intro μ hμ
  --> μ : ℕ;  hμ : μ < dn d s
  simp only [M, up, down]; unfold dn at hμ
  --> hμ : μ < if s = 1 then d + 1 else if s = 2 then d - 1 else d  ⊢ (long)
  split_ifs at hμ ⊢ <;> try omega
  --> h✝² : s = 0;  h✝¹ : ¬s = 1;  h✝ : ¬s = 2;  hμ : μ < d  ⊢ x μ = y μ
  · rw [h μ hμ]
  --> h✝¹ : ¬s = 0;  h✝ : s = 1;  hμ : μ < d + 1
  --> ⊢ (√↑μ / √↑d) • ((C.c 0) f) (x (μ - 1)) + (√(↑d - ↑μ) / √↑d) • ((C.c 1) f) (x μ) = (√↑μ / √↑d) • ((C.c 0) f) (y (μ - 1)) + (√(↑d - ↑μ) / √↑d) • ((C.c 1) f) (y μ)
  · rw [h (μ - 1) (by omega)]
    --> ⊢ … + (√(↑d - ↑μ) / √↑d) • ((C.c 1) f) (x μ) = (√↑μ / √↑d) • ((C.c 0) f) (y (μ - 1)) + …
    by_cases e : μ = d
    --> e : μ = d
    · simp [e]
    --> e : ¬μ = d
    · rw [h μ (by omega)]
  --> h✝² : ¬s = 0;  h✝¹ : ¬s = 1;  h✝ : s = 2;  hμ : μ < d - 1
  --> ⊢ (√(↑d - (↑μ + 1)) / √↑d) • ((C.c 0) f) (x μ) - (√(↑μ + 1) / √↑d) • ((C.c 1) f) (x (μ + 1)) = (√(↑d - (↑μ + 1)) / √↑d) • ((C.c 0) f) (y μ) - (√(↑μ + 1) / √↑d) • ((C.c 1) f) (y (μ + 1))
  · rw [h μ (by omega), h (μ + 1) (by omega)]
  --> h✝² : ¬s = 0;  h✝¹ : ¬s = 1;  h✝ : ¬s = 2;  hμ : μ < d
  --> ⊢ ((C.c 1) f) (((C.c 0) f) (x μ)) = ((C.c 1) f) (((C.c 0) f) (y μ))
  all_goals rw [h μ hμ]

variable {f g b : O}
lemma M_P (h : ⟪g, f⟫ = 0) (d s) (x : ℕ → E) (μ) :
    C.M g d s (fun ν => C.P f (x ν)) μ = C.P f (C.M g d s x μ) := by
  simp only [M, up, down, C.c_P_comm h]; split_ifs <;> simp
lemma M_K (h : ⟪g, f⟫ = 0) (d s d' r) (x : ℕ → E) (μ) :
    C.M g d s (C.K f d' r x) μ = C.P f (C.M g d s (C.M f d' r x) μ) := C.M_P h ..

lemma K_one_two (β : Form E) {d} (hd : 0 < d) (f x y) :
    mult β (d + 1) (C.K f d 1 x) (C.K f d 1 y) + mult β (d - 1) (C.K f d 2 x) (C.K f d 2 y) =
    ∑ μ ∈ range d, (β (C.P f (C.c 0 f (x μ))) (C.P f (C.c 0 f (y μ))) + β (C.P f (C.c 1 f (x μ))) (C.P f (C.c 1 f (y μ)))) := by
  rw [← cg_complete β hd]
  --> ⊢ … = ((mult β (d + 1)) (up d (fun μ => (C.P f) (((C.c 0) f) (x μ))) fun μ => (C.P f) (((C.c 1) f) (x μ)))) (up d (fun μ => (C.P f) (((C.c 0) f) (y μ))) fun μ => (C.P f) (((C.c 1) f) (y μ))) + ((mult β (d - 1)) (down d (fun μ => (C.P f) (((C.c 0) f) (x μ))) fun μ => (C.P f) (((C.c 1) f) (x μ)))) (down d (fun μ => (C.P f) (((C.c 0) f) (y μ))) fun μ => (C.P f) (((C.c 1) f) (y μ)))
  congr 1 <;> apply mult_congr <;> simp [K_apply, M, up, down]

lemma K_complete (h : ⟪f, f⟫ = 1) {β : Form E} (hβ : β ∈ C.Comm f) {d} (hd : 0 < d) (x y) :
    mult β d x y = ∑ s ∈ range 4, mult β (dn d s) (C.K f d s x) (C.K f d s y) := by
  rw [sum4, add_assoc (mult β (dn d 0) _ _)]
  --> ⊢ ((mult β d) x) y = ((mult β (dn d 0)) ((C.K f d 0) x)) ((C.K f d 0) y) + (((mult β (dn d 1)) ((C.K f d 1) x)) ((C.K f d 1) y) + ((mult β (dn d 2)) ((C.K f d 2) x)) ((C.K f d 2) y)) + ((mult β (dn d 3)) ((C.K f d 3) x)) ((C.K f d 3) y)
  erw [C.K_one_two β hd]
  --> ⊢ ((mult β d) x) y = … + ∑ μ ∈ range d, ((β ((C.P f) (((C.c 0) f) (x μ)))) ((C.P f) (((C.c 0) f) (y μ))) + (β ((C.P f) (((C.c 1) f) (x μ)))) ((C.P f) (((C.c 1) f) (y μ)))) + …
  change _ = mult β d _ _ + _ + mult β d _ _
  --> ⊢ ((mult β d) x) y = ((mult β d) ((C.K f d 0) x)) ((C.K f d 0) y) + … + ((mult β d) ((C.K f d 3) x)) ((C.K f d 3) y)
  simp only [mult_apply, ← sum_add_distrib]
  --> ⊢ ∑ μ ∈ range d, (β (x μ)) (y μ) = ∑ x_1 ∈ range d, ((β ((C.K f d 0) x x_1)) ((C.K f d 0) y x_1) + ((β ((C.P f) (((C.c 0) f) (x x_1)))) ((C.P f) (((C.c 0) f) (y x_1))) + (β ((C.P f) (((C.c 1) f) (x x_1)))) ((C.P f) (((C.c 1) f) (y x_1)))) + (β ((C.K f d 3) x x_1)) ((C.K f d 3) y x_1))
  exact sum_congr rfl fun μ _ => C.complete h hβ _ _

lemma K_dbl (h : ⟪f, f⟫ = 1) (d x y) : mult (C.dbl f) d x y = mult (E := E) ip d (C.K f d 3 x) (C.K f d 3 y) := by
  simp only [mult_apply, dbl_apply]; refine sum_congr rfl fun μ _ => ?_
  --> μ : ℕ;  x✝ : μ ∈ range d
  --> ⊢ ⟪((C.c 1) f) (((C.c 0) f) (x μ)), ((C.c 1) f) (((C.c 0) f) (y μ))⟫ = (ip ((C.K f d 3) x μ)) ((C.K f d 3) y μ)
  rw [← ip_apply, C.complete h (C.ip_comm f)]; simp [K_apply, M, C.cc 0 1 f f]

lemma K_num (h : ⟪f, f⟫ = 1) {d} (hd : 0 < d) (x y) : mult (C.hp f f) d x y =
    mult (E := E) ip (d + 1) (C.K f d 1 x) (C.K f d 1 y) + mult (E := E) ip (d - 1) (C.K f d 2 x) (C.K f d 2 y)
      + 2 * mult (E := E) ip d (C.K f d 3 x) (C.K f d 3 y) := by
  rw [C.K_one_two ip hd]
  --> ⊢ ((mult (C.hp f f) d) x) y = ∑ μ ∈ range d, ((ip ((C.P f) (((C.c 0) f) (x μ)))) ((C.P f) (((C.c 0) f) (y μ))) + (ip ((C.P f) (((C.c 1) f) (x μ)))) ((C.P f) (((C.c 1) f) (y μ)))) + …
  simp only [mult_apply, hp_apply, mul_sum, ← sum_add_distrib]; refine sum_congr rfl fun μ _ => ?_
  --> μ : ℕ;  x✝ : μ ∈ range d
  --> ⊢ ⟪((C.c 0) f) (x μ), ((C.c 0) f) (y μ)⟫ + ⟪((C.c 1) f) (x μ), ((C.c 1) f) (y μ)⟫ = … + … + 2 * (ip ((C.K f d 3) x μ)) ((C.K f d 3) y μ)
  rw [← ip_apply, ← ip_apply, C.complete h (C.ip_comm f), C.complete h (C.ip_comm f) (C.c 1 f (x μ))]
  simp [K_apply, M, C.cc 0 1 f f]; ring

/-- The triplet and singlet parts of a pair of electrons. -/
def tri (d : ℕ) (x : ℕ → E) (μ : ℕ) (f g : O) : E := (√(d + 1) * √(d - 1))⁻¹ •
  ((√μ * √(d - μ)) • C.c 0 f (C.c 0 g (x (μ - 1))) + ((d - 1) / 2 - μ : ℝ) • (C.c 0 f (C.c 1 g (x μ)) + C.c 1 f (C.c 0 g (x μ)))
    - (√(μ + 1) * √(d - (μ + 1))) • C.c 1 f (C.c 1 g (x (μ + 1))))
def sing (x : ℕ → E) (μ : ℕ) (f g : O) : E := (1 / 2 : ℝ) • (C.c 0 f (C.c 1 g (x μ)) - C.c 1 f (C.c 0 g (x μ)))

lemma M_pair {d μ : ℕ} (h : μ < d) (x f g) :
    C.M f (d + 1) 2 (C.M g d 1 x) μ = wt d 2 • C.tri d x μ f g - wt d 1 • C.sing x μ f g ∧
    C.M f (d - 1) 1 (C.M g d 2 x) μ = -wt d 1 • C.tri d x μ f g - wt d 2 • C.sing x μ f g := by
  by_cases h1 : d = 1
  --> h1 : d = 1
  · obtain rfl : μ = 0 := by omega
    --> ⊢ C.M f (d + 1) 2 (C.M g d 1 x) 0 = wt d 2 • C.tri d x 0 f g - wt d 1 • C.sing x 0 f g ∧ C.M f (d - 1) 1 (C.M g d 2 x) 0 = -wt d 1 • C.tri d x 0 f g - wt d 2 • C.sing x 0 f g
    subst h1
    --> h : 0 < 1
    --> ⊢ C.M f (1 + 1) 2 (C.M g 1 1 x) 0 = wt 1 2 • C.tri 1 x 0 f g - wt 1 1 • C.sing x 0 f g ∧ C.M f (1 - 1) 1 (C.M g 1 2 x) 0 = -wt 1 1 • C.tri 1 x 0 f g - wt 1 2 • C.sing x 0 f g
    have : √2 ^ 2 = (2 : ℝ) := by simp
    norm_num [M, up, down, wt, tri, sing]
    --> ⊢ (√2)⁻¹ • ((C.c 0) f) (((C.c 1) g) (x 0)) - (√2)⁻¹ • ((C.c 1) f) (((C.c 0) g) (x 0)) = √2 • (1 / 2) • (((C.c 0) f) (((C.c 1) g) (x 0)) - ((C.c 1) f) (((C.c 0) g) (x 0)))
    match_scalars <;> grind
  --> h1 : ¬d = 1
  have hd : (2 : ℝ) ≤ d := by exact_mod_cast (by omega : 2 ≤ d)
  have hμ : (μ : ℝ) + 1 ≤ d := by exact_mod_cast h
  have e0 : ((d - 1 : ℕ) : ℝ) = d - 1 := by rw [Nat.cast_sub (by omega)]; /-> ⊢ ↑d - ↑1 = ↑d - 1 -/ simp
  have e1 : (d : ℝ) + 1 - (μ + 1) = d - μ := by ring
  have e2 : (d : ℝ) - 1 - μ = d - (μ + 1) := by ring
  have e3 : (√μ / √(d - 1)) • C.c 0 f (C.M g d 2 x (μ - 1)) =
      (√μ / √(d - 1)) • C.c 0 f ((√(d - μ) / √d) • C.c 0 g (x (μ - 1)) - (√μ / √d) • C.c 1 g (x μ)) := by
    rcases μ with _ | μ <;> simp [M, down]
  have e4 : C.M f (d - 1) 1 (C.M g d 2 x) μ = up (d - 1) (fun ν => C.c 0 f (C.M g d 2 x ν)) (fun ν => C.c 1 f (C.M g d 2 x ν)) μ := rfl
  rw [e4, up, e0, e3]
  --> ⊢ … ∧ (√↑μ / √(↑d - 1)) • ((C.c 0) f) ((√(↑d - ↑μ) / √↑d) • ((C.c 0) g) (x (μ - 1)) - (√↑μ / √↑d) • ((C.c 1) g) (x μ)) + (√(↑d - 1 - ↑μ) / √(↑d - 1)) • ((C.c 1) f) (C.M g d 2 x μ) = …
  have s1 := Real.sq_sqrt (show (0 : ℝ) ≤ μ by positivity)
  --> s1 : √↑μ ^ 2 = ↑μ
  have s2 := Real.sq_sqrt (show (0 : ℝ) ≤ μ + 1 by positivity)
  --> s2 : √(↑μ + 1) ^ 2 = ↑μ + 1
  have s3 := Real.sq_sqrt (show (0 : ℝ) ≤ d - μ by linarith)
  --> s3 : √(↑d - ↑μ) ^ 2 = ↑d - ↑μ
  have s4 := Real.sq_sqrt (show (0 : ℝ) ≤ d - (μ + 1) by linarith)
  --> s4 : √(↑d - (↑μ + 1)) ^ 2 = ↑d - (↑μ + 1)
  have s5 := Real.sq_sqrt (show (0 : ℝ) ≤ d - 1 by linarith)
  --> s5 : √(↑d - 1) ^ 2 = ↑d - 1
  have s6 := Real.sq_sqrt (show (0 : ℝ) ≤ d + 1 by linarith)
  --> s6 : √(↑d + 1) ^ 2 = ↑d + 1
  have n1 : √(d : ℝ) ≠ 0 := by positivity
  have n2 : √(d + 1 : ℝ) ≠ 0 := by positivity
  have n3 : √(d - 1 : ℝ) ≠ 0 := (Real.sqrt_pos.2 (by linarith)).ne'
  simp [M, up, down, wt, tri, sing, e1, e2]
  constructor <;> match_scalars <;> field_simp <;> (try simp only [s1, s2, s3, s4, s5, s6]) <;> ring

lemma M_11 {d μ : ℕ} (x f g) : C.M f (d + 1) 1 (C.M g d 1 x) μ = -C.M g (d + 1) 1 (C.M f d 1 x) μ := by
  rcases μ with _ | μ <;> simp [M, up, C.cc _ _ f g]
  module
lemma M_22 {d μ : ℕ} (hd : 0 < d) (x f g) : C.M f (d - 1) 2 (C.M g d 2 x) μ = -C.M g (d - 1) 2 (C.M f d 2 x) μ := by
  obtain ⟨e, rfl⟩ : ∃ e, d = e + 1 := ⟨d - 1, by omega⟩
  --> ⊢ C.M f (e + 1 - 1) 2 (C.M g (e + 1) 2 x) μ = -C.M g (e + 1 - 1) 2 (C.M f (e + 1) 2 x) μ
  simp [M, down, C.cc _ _ f g]
  module

lemma M_lin {k} (hk : k = 1 ∨ k = 2) (p q : ℝ) (f g d x) : C.M (p • f + q • g) d k x = p • C.M f d k x + q • C.M g d k x := by
  ext μ; /-> μ : ℕ  ⊢ C.M (p • f + q • g) d k x μ = (p • C.M f d k x + q • C.M g d k x) μ -/ rcases hk with rfl | rfl <;> simp [M, up, down] <;> module
lemma M_lin' (k) (p q : ℝ) (f d x y) : C.M f d k (p • x + q • y) = p • C.M f d k x + q • C.M f d k y := by
  change C.ML f d k _ = _; simp only [map_add, map_smul]; /-> ⊢ p • (C.ML f d k) x + q • (C.ML f d k) y = p • C.M f d k x + q • C.M f d k y -/ rfl

lemma tri_anti (d x μ f g) : C.tri d x μ f g = -C.tri d x μ g f := by
  simp only [tri, C.cc _ _ f g]; module
lemma sing_symm (x μ f g) : C.sing x μ f g = C.sing x μ g f := by
  simp only [sing, C.cc _ _ f g]; /-> ⊢ (1 / 2) • (-((C.c 1) g) (((C.c 0) f) (x μ)) - -((C.c 0) g) (((C.c 1) f) (x μ))) = (1 / 2) • (((C.c 0) g) (((C.c 1) f) (x μ)) - ((C.c 1) g) (((C.c 0) f) (x μ))) -/ module
lemma M_three (d x μ f) : C.M f d 3 x μ = -C.sing x μ f f := by
  simp [M, sing, C.cc 0 1 f f]; /-> ⊢ ((C.c 1) f) (((C.c 0) f) (x μ)) = -(2⁻¹ • (-((C.c 1) f) (((C.c 0) f) (x μ)) - ((C.c 1) f) (((C.c 0) f) (x μ)))) -/ module

lemma M_fin {d k s μ : ℕ} (hd : 0 < d) (hk : k < 3) (hs : s < 4) (hμ : μ < dn (dn d k) s) (g x) :
    C.M g (dn d k) s (C.M g d k x) μ = ∑ r ∈ range 4, fin d k r s • C.M g d r x μ := by
  have t := eq_zero_of_neg (C.tri_anti d x μ g g)
  --> t : C.tri d x μ g g = 0
  rw [sum4]
  --> ⊢ C.M g (dn d k) s (C.M g d k x) μ = fin d k 0 s • C.M g d 0 x μ + fin d k 1 s • C.M g d 1 x μ + fin d k 2 s • C.M g d 2 x μ + fin d k 3 s • C.M g d 3 x μ
  interval_cases k <;> interval_cases s <;> simp [dn, fin] at hμ ⊢
  --> hk : 1 < 3;  hs : 1 < 4;  hμ : μ ≤ d + 1  ⊢ C.M g (d + 1) 1 (C.M g d 1 x) μ = 0
  · exact eq_zero_of_neg (C.M_11 ..)
  --> hk : 1 < 3;  hs : 2 < 4;  hμ : μ < d  ⊢ C.M g (d + 1) 2 (C.M g d 1 x) μ = wt d 1 • C.M g d 3 x μ
  · rw [(C.M_pair hμ ..).1, t, M_three]; /-> ⊢ wt d 2 • 0 - wt d 1 • C.sing x μ g g = wt d 1 • -C.sing x μ g g -/ simp
  --> hk : 1 < 3;  hs : 3 < 4;  hμ : μ ≤ d  ⊢ C.M g (d + 1) 3 (C.M g d 1 x) μ = 0
  · simp [M, up, C.cc 0 1 g g]
  --> hk : 2 < 3;  hs : 1 < 4;  hμ : μ ≤ d - 1  ⊢ C.M g (d - 1) 1 (C.M g d 2 x) μ = wt d 2 • C.M g d 3 x μ
  · rw [(C.M_pair (by omega) ..).2, t, M_three]; /-> ⊢ -wt d 1 • 0 - wt d 2 • C.sing x μ g g = wt d 2 • -C.sing x μ g g -/ simp
  --> hk : 2 < 3;  hs : 2 < 4;  hμ : μ < d - 1 - 1  ⊢ C.M g (d - 1) 2 (C.M g d 2 x) μ = 0
  · exact eq_zero_of_neg (C.M_22 hd ..)
  --> hk : 2 < 3;  hs : 3 < 4;  hμ : μ < d - 1  ⊢ C.M g (d - 1) 3 (C.M g d 2 x) μ = 0
  · simp [M, down, C.cc 0 1 g g]

lemma M_thr {d k s μ : ℕ} (hd : 0 < d) (hk : k < 3) (hs : s < 4) (hμ : μ < dn (dn d k) s) (g b x) :
    C.M g (dn d k) s (C.M b d k x) μ =
      ∑ r ∈ range 4, ∑ l ∈ range 3, thr d k l r s • C.M b (dn d r) l (C.M g d r x) μ := by
  have w := wt_sq hd
  --> w : wt d 1 ^ 2 + wt d 2 ^ 2 = 2
  simp only [sum4, sum3]
  interval_cases k <;> interval_cases s <;> simp [dn, thr] at hμ ⊢
  --> hk : 1 < 3;  hs : 1 < 4;  hμ : μ ≤ d + 1
  --> ⊢ C.M g (d + 1) 1 (C.M b d 1 x) μ = -C.M b (d + 1) 1 (C.M g d 1 x) μ
  · exact C.M_11 ..
  --> hk : 1 < 3;  hs : 2 < 4;  hμ : μ < d
  --> ⊢ C.M g (d + 1) 2 (C.M b d 1 x) μ = (wt d 1 ^ 2 - 1) • C.M b (d + 1) 2 (C.M g d 1 x) μ + (wt d 1 * wt d 2) • C.M b (d - 1) 1 (C.M g d 2 x) μ
  · simp only [C.M_pair hμ, C.tri_anti d x μ g b, C.sing_symm x μ g b]; /-> ⊢ wt d 2 • -C.tri d x μ b g - wt d 1 • C.sing x μ b g = (wt d 1 ^ 2 - 1) • (wt d 2 • C.tri d x μ b g - wt d 1 • C.sing x μ b g) + (wt d 1 * wt d 2) • (-wt d 1 • C.tri d x μ b g - wt d 2 • C.sing x μ b g) -/ match_scalars <;> grind
  --> hk : 1 < 3;  hs : 3 < 4;  hμ : μ ≤ d  ⊢ C.M g (d + 1) 3 (C.M b d 1 x) μ = C.M b d 1 (C.M g d 3 x) μ
  · simp [M, up, C.cc _ _ g b]
  --> hk : 2 < 3;  hs : 1 < 4;  hμ : μ ≤ d - 1
  --> ⊢ C.M g (d - 1) 1 (C.M b d 2 x) μ = (wt d 1 * wt d 2) • C.M b (d + 1) 2 (C.M g d 1 x) μ + (wt d 2 ^ 2 - 1) • C.M b (d - 1) 1 (C.M g d 2 x) μ
  · simp only [C.M_pair (show μ < d by omega), C.tri_anti d x μ g b, C.sing_symm x μ g b]; /-> ⊢ -wt d 1 • -C.tri d x μ b g - wt d 2 • C.sing x μ b g = (wt d 1 * wt d 2) • (wt d 2 • C.tri d x μ b g - wt d 1 • C.sing x μ b g) + (wt d 2 ^ 2 - 1) • (-wt d 1 • C.tri d x μ b g - wt d 2 • C.sing x μ b g) -/ match_scalars <;> grind
  --> hk : 2 < 3;  hs : 2 < 4;  hμ : μ < d - 1 - 1
  --> ⊢ C.M g (d - 1) 2 (C.M b d 2 x) μ = -C.M b (d - 1) 2 (C.M g d 2 x) μ
  · exact C.M_22 hd ..
  --> hk : 2 < 3;  hs : 3 < 4;  hμ : μ < d - 1
  --> ⊢ C.M g (d - 1) 3 (C.M b d 2 x) μ = C.M b d 2 (C.M g d 3 x) μ
  · simp [M, down, C.cc _ _ g b, sub_eq_add_neg]

set_option maxHeartbeats 1000000 in
lemma M_gate {d r e μ : ℕ} {c s : ℝ} (hc : c ^ 2 + s ^ 2 = 1) (hd : 0 < d) (hr : r < 4) (he : e < 4)
    (hμ : μ < dn (dn d r) e) (g b x) :
    C.M ((-s) • g + c • b) (dn d r) e (C.M (c • g + s • b) d r x) μ =
      ∑ u ∈ range 4, ∑ t ∈ range 4, gate c s d t u r e • C.M b (dn d t) u (C.M g d t x) μ := by
  have w := wt_sq hd
  --> w : wt d 1 ^ 2 + wt d 2 ^ 2 = 2
  have ht (p q p' q' : ℝ) : C.tri d x μ (p • g + q • b) (p' • g + q' • b) = (q * p' - p * q') • C.tri d x μ b g := by
    simp only [tri, map_add, map_smul, LinearMap.add_apply, LinearMap.smul_apply, c_sq, C.cc _ _ g b, C.cc 0 1 g g, C.cc 0 1 b b]
    module
  have hs (p q p' q' : ℝ) : C.sing x μ (p • g + q • b) (p' • g + q' • b) =
      (p * p') • C.sing x μ g g + (q * q') • C.sing x μ b b + (q * p' + p * q') • C.sing x μ b g := by
    simp only [sing, map_add, map_smul, LinearMap.add_apply, LinearMap.smul_apply, C.cc _ _ g b]
    module
  have l1 := C.M_lin (k := 1) (by simp)
  --> l1 : ∀ (p q : ℝ) (f g : O) (d : ℕ) (x : ℕ → E), C.M (p • f + q • g) d 1 x = p • C.M f d 1 x + q • C.M g d 1 x
  have l2 := C.M_lin (k := 2) (by simp)
  --> l2 : ∀ (p q : ℝ) (f g : O) (d : ℕ) (x : ℕ → E), C.M (p • f + q • g) d 2 x = p • C.M f d 2 x + q • C.M g d 2 x
  have z1 f := eq_zero_of_neg (C.M_11 (d := d) (μ := μ) x f f)
  --> z1 : ∀ (f : O), C.M f (d + 1) 1 (C.M f d 1 x) μ = 0
  have z2 f := eq_zero_of_neg (C.M_22 (μ := μ) hd x f f)
  --> z2 : ∀ (f : O), C.M f (d - 1) 2 (C.M f d 2 x) μ = 0
  simp only [sum4]
  by_cases h3 : r + e = 3
  --> h3 : r + e = 3  ⊢ (long)
  · have hm : μ < d := by unfold dn at hμ; /-> hμ : μ < if e = 1 then (if r = 1 then d + 1 else if r = 2 then d - 1 else d) + 1 else if e = 2 then (if r = 1 then d + 1 else if r = 2 then d - 1 else d) - 1 else if r = 1 then d + 1 else if r = 2 then d - 1 else d -/ split_ifs at hμ <;> omega
    obtain rfl : e = 3 - r := by omega
    interval_cases r <;> simp [-neg_smul, dn, gate, sh, sg, fun f g => (C.M_pair hm x f g).1, fun f g => (C.M_pair hm x f g).2, M_three, ht, hs] <;> clear * - hc w <;> match_scalars <;> grind
  --> h3 : ¬r + e = 3  ⊢ (long)
  by_cases h4 : r = 3 ∨ e = 3
  --> h4 : r = 3 ∨ e = 3  ⊢ (long)
  · clear l1 l2 z1 z2 ht hs hμ
    interval_cases r <;> interval_cases e <;> first | omega | skip
    --> hr : 1 < 4;  he : 3 < 4;  h3 : ¬1 + 3 = 3;  h4 : 1 = 3 ∨ 3 = 3  ⊢ (long)
    all_goals simp [dn, gate, sh]
    --> ⊢ C.M (-(s • g) + c • b) (d + 1) 3 (C.M (c • g + s • b) d 1 x) μ = s • C.M b d 1 (C.M g d 3 x) μ + c • C.M b (d + 1) 3 (C.M g d 1 x) μ
    all_goals simp [M, up, down, C.cc _ _ g b, C.cc 0 1 g g, C.cc 0 1 b b]
    all_goals clear * - hc; match_scalars <;> grind
  --> h4 : ¬(r = 3 ∨ e = 3)  ⊢ (long)
  · interval_cases r <;> interval_cases e <;> first | omega | skip
    --> hr he : 0 < 4;  hμ : μ < dn (dn d 0) 0;  h3 : ¬0 + 0 = 3;  h4 : ¬(0 = 3 ∨ 0 = 3)  ⊢ (long)
    all_goals simp [-neg_smul, dn, gate, sh, l1, l2, M_lin', z1, z2, C.M_11 x g b, C.M_22 hd x g b]
    --> hr he : 1 < 4;  hμ : μ < dn (dn d 1) 1;  h3 : ¬1 + 1 = 3;  h4 : ¬(1 = 3 ∨ 1 = 3)
    --> ⊢ -(-s • s • C.M b (d + 1) 1 (C.M g d 1 x) μ) + c • c • C.M b (d + 1) 1 (C.M g d 1 x) μ = C.M b (d + 1) 1 (C.M g d 1 x) μ
    all_goals clear * - hc; match_scalars <;> grind

lemma K_gate {d r e : ℕ} {c s : ℝ} (hg : ⟪g, g⟫ = 1) (hb : ⟪b, b⟫ = 1) (h : ⟪g, b⟫ = 0)
    (hc : c ^ 2 + s ^ 2 = 1) (hd : 0 < d) (hr : r < 4) (he : e < 4) (x) : ∀ μ < dn (dn d r) e,
    C.K ((-s) • g + c • b) (dn d r) e (C.K (c • g + s • b) d r x) μ =
      ∑ u ∈ range 4, ∑ t ∈ range 4, gate c s d t u r e • C.K b (dn d t) u (C.K g d t x) μ := by
  intro μ hμ
  --> μ : ℕ;  hμ : μ < dn (dn d r) e
  have h' : ⟪b, g⟫ = 0 := by rwa [real_inner_comm]
  have hi : ⟪(-s) • g + c • b, c • g + s • b⟫ = 0 := by
    simp only [inner_add_left, inner_add_right, real_inner_smul_left, real_inner_smul_right, hg, hb, h, h']; /-> ⊢ c * (-s * 1) + c * (c * 0) + (s * (-s * 0) + s * (c * 1)) = 0 -/ ring
  simp only [K_apply, C.M_K hi, C.M_K h', C.P_rot hg hb h hc]
  --> ⊢ (C.P b) ((C.P g) (C.M (-s • g + c • b) (dn d r) e (C.M (c • g + s • b) d r x) μ)) = ∑ x_1 ∈ range 4, ∑ x_2 ∈ range 4, gate c s d x_2 x_1 r e • (C.P b) ((C.P g) (C.M b (dn d x_2) x_1 (C.M g d x_2 x) μ))
  rw [C.M_gate hc hd hr he hμ]
  --> ⊢ (C.P b) ((C.P g) (∑ u ∈ range 4, ∑ t ∈ range 4, gate c s d t u r e • C.M b (dn d t) u (C.M g d t x) μ)) = …
  simp only [map_sum, map_smul]

lemma K_fin {d k s : ℕ} (hd : 0 < d) (hk : k < 3) (hs : s < 4) (g x) : ∀ μ < dn (dn d k) s,
    C.K g (dn d k) s (C.M g d k x) μ = (∑ r ∈ range 4, fin d k r s • C.K g d r x) μ := by
  intro μ hμ; /-> μ : ℕ;  hμ : μ < dn (dn d k) s -/ simp [K_apply, C.M_fin hd hk hs hμ]

/-- Completeness also holds for the empty multiplet. -/
lemma K_complete' (h : ⟪f, f⟫ = 1) (d x y) :
    mult (E := E) ip d x y = ∑ s ∈ range 4, mult (E := E) ip (dn d s) (C.K f d s x) (C.K f d s y) := by
  rcases d.eq_zero_or_pos with rfl | hd
  --> ⊢ ((mult ip 0) x) y = ∑ s ∈ range 4, ((mult ip (dn 0 s)) ((C.K f 0 s) x)) ((C.K f 0 s) y)
  · simp [sum4, dn, mult_apply, K_apply, M, up]
  --> hd : d > 0
  · exact C.K_complete h (C.ip_comm f) hd x y

lemma cpl_fin (h : ⟪g, g⟫ = 1) {d k : ℕ} (hd : 0 < d) (hk : k < 3) (x y) :
    C.cpl g d k x y = ∑ r ∈ range 4, ∑ s ∈ range 4, fin d k r s * mult (E := E) ip (dn d r) (C.K g d r x) (C.K g (dn d k) s y) := by
  rw [cpl_apply, C.K_complete' h, sum_comm]
  --> ⊢ ∑ s ∈ range 4, ((mult ip (dn (dn d k) s)) ((C.K g (dn d k) s) (C.M g d k x))) ((C.K g (dn d k) s) y) = ∑ y_1 ∈ range 4, ∑ x_1 ∈ range 4, fin d k x_1 y_1 * ((mult ip (dn d x_1)) ((C.K g d x_1) x)) ((C.K g (dn d k) y_1) y)
  refine sum_congr rfl fun s hs => ?_
  --> s : ℕ;  hs : s ∈ range 4  ⊢ … = ∑ x_1 ∈ range 4, fin d k x_1 s * … ((C.K g (dn d k) s) y)
  rw [mem_range] at hs
  --> hs : s < 4
  rw [mult_congr ip (C.K_fin hd hk hs g x) (fun _ _ => rfl)]
  --> ⊢ ((mult ip (dn (dn d k) s)) (∑ r ∈ range 4, fin d k r s • (C.K g d r) x)) ((C.K g (dn d k) s) y) = …
  simp only [map_sum, map_smul, LinearMap.sum_apply, LinearMap.smul_apply, smul_eq_mul]
  --> ⊢ ∑ x_1 ∈ range 4, fin d k x_1 s * ((mult ip (dn (dn d k) s)) ((C.K g d x_1) x)) ((C.K g (dn d k) s) y) = …
  refine sum_congr rfl fun r hr => ?_
  --> r : ℕ;  hr : r ∈ range 4
  --> ⊢ fin d k r s * ((mult ip (dn (dn d k) s)) ((C.K g d r) x)) ((C.K g (dn d k) s) y) = fin d k r s * ((mult ip (dn d r)) ((C.K g d r) x)) ((C.K g (dn d k) s) y)
  rw [mem_range] at hr
  --> hr : r < 4
  interval_cases k <;> interval_cases s <;> interval_cases r <;> simp [fin, dn, Nat.sub_add_cancel hd]

lemma cpl_thr' (h : ⟪g, g⟫ = 1) (hb : ⟪b, g⟫ = 0) {d k : ℕ} (hd : 0 < d) (hk : k < 3) (x y) (z : ℕ → ℕ → E)
    (hz : ∀ s < 4, ∀ μ < dn (dn d k) s, C.K g (dn d k) s y μ = z s μ) :
    C.cpl b d k x y = ∑ r ∈ range 4, ∑ s ∈ range 4, ∑ l ∈ range 3,
      thr d k l r s * C.cpl b (dn d r) l (C.K g d r x) (z s) := by
  rw [cpl_apply, C.K_complete' h, sum_comm]
  --> ⊢ ∑ s ∈ range 4, ((mult ip (dn (dn d k) s)) ((C.K g (dn d k) s) (C.M b d k x))) ((C.K g (dn d k) s) y) = ∑ y ∈ range 4, ∑ x_1 ∈ range 4, ∑ l ∈ range 3, thr d k l x_1 y * ((C.cpl b (dn d x_1) l) ((C.K g d x_1) x)) (z y)
  refine sum_congr rfl fun s hs => ?_
  --> s : ℕ;  hs : s ∈ range 4  ⊢ … = ∑ x_1 ∈ range 4, ∑ l ∈ range 3, thr d k l x_1 s * … (z s)
  rw [mem_range] at hs
  --> hs : s < 4
  rw [mult_congr ip (x' := ∑ r ∈ range 4, ∑ l ∈ range 3, thr d k l r s • C.M b (dn d r) l (C.K g d r x))
    (fun μ hμ => by simp [K_apply, C.M_thr hd hk hs hμ g b, C.M_K hb]) (hz s hs)]
  --> ⊢ ((mult ip (dn (dn d k) s)) (∑ r ∈ range 4, ∑ l ∈ range 3, thr d k l r s • C.M b (dn d r) l ((C.K g d r) x))) (z s) = …
  simp only [map_sum, map_smul, LinearMap.sum_apply, LinearMap.smul_apply, smul_eq_mul, cpl_apply]
  --> ⊢ ∑ x_1 ∈ range 4, ∑ x_2 ∈ range 3, thr d k x_2 x_1 s * ((mult ip (dn (dn d k) s)) (C.M b (dn d x_1) x_2 ((C.K g d x_1) x))) (z s) = ∑ x_1 ∈ range 4, ∑ l ∈ range 3, thr d k l x_1 s * ((mult ip (dn (dn d x_1) l)) (C.M b (dn d x_1) l ((C.K g d x_1) x))) (z s)
  refine sum_congr rfl fun r hr => sum_congr rfl fun l hl => ?_
  --> r : ℕ;  hr : r ∈ range 4;  l : ℕ;  hl : l ∈ range 3
  --> ⊢ thr d k l r s * ((mult ip (dn (dn d k) s)) (C.M b (dn d r) l ((C.K g d r) x))) (z s) = thr d k l r s * ((mult ip (dn (dn d r) l)) (C.M b (dn d r) l ((C.K g d r) x))) (z s)
  rw [mem_range] at hr hl
  --> hr : r < 4;  hl : l < 3
  suffices thr d k l r s = 0 ∨ dn (dn d k) s = dn (dn d r) l by rcases this with h | h <;> simp [h]
  clear hz
  interval_cases k <;> interval_cases s <;> interval_cases r <;> interval_cases l <;> simp [thr, dn, Nat.sub_add_cancel hd]

lemma hp_start (h : ⟪g, g⟫ = 1) (hb : ⟪b, g⟫ = 0) {d : ℕ} (hd : 0 < d) (x y) :
    mult (C.hp b g) d x y = ∑ r ∈ range 4, ∑ s ∈ range 4, ∑ l ∈ range 3,
      start d l r s * C.cpl b (dn d r) l (C.K g d r x) (C.K g d s y) := by
  have : mult (C.hp b g) d x y = C.cpl b d 1 x (C.M g d 1 y) + C.cpl b d 2 x (C.M g d 2 y) := by
    refine Eq.trans ?_ (cg_complete ip hd (fun ν => C.c 0 b (x ν)) (fun ν => C.c 1 b (x ν))
      (fun ν => C.c 0 g (y ν)) (fun ν => C.c 1 g (y ν))).symm
    --> ⊢ ((mult (C.hp b g) d) x) y = ∑ μ ∈ range d, ((ip (((C.c 0) b) (x μ))) (((C.c 0) g) (y μ)) + (ip (((C.c 1) b) (x μ))) (((C.c 1) g) (y μ)))
    simp only [mult_apply, hp_apply, ip_apply]
  rw [this, C.cpl_thr' h hb hd (by norm_num) _ _ _ fun s hs => C.K_fin hd (by norm_num) hs g y,
    C.cpl_thr' h hb hd (by norm_num) _ _ _ fun s hs => C.K_fin hd (by norm_num) hs g y, ← sum_add_distrib]
  --> ⊢ ∑ x_1 ∈ range 4, (∑ s ∈ range 4, ∑ l ∈ range 3, thr d 1 l x_1 s * ((C.cpl b (dn d x_1) l) ((C.K g d x_1) x)) (∑ r ∈ range 4, fin d 1 r s • (C.K g d r) y) + ∑ s ∈ range 4, ∑ l ∈ range 3, thr d 2 l x_1 s * ((C.cpl b (dn d x_1) l) ((C.K g d x_1) x)) (∑ r ∈ range 4, fin d 2 r s • (C.K g d r) y)) = …
  refine sum_congr rfl fun r _ => ?_
  --> r : ℕ;  x✝ : r ∈ range 4
  --> ⊢ ∑ s ∈ range 4, ∑ l ∈ range 3, thr d 1 l r s * … (∑ r ∈ range 4, fin d 1 r s • (C.K g d r) y) + ∑ s ∈ range 4, ∑ l ∈ range 3, thr d 2 l r s * ((C.cpl b (dn d r) l) ((C.K g d r) x)) (∑ r ∈ range 4, fin d 2 r s • (C.K g d r) y) = ∑ s ∈ range 4, ∑ l ∈ range 3, start d l r s * ((C.cpl b (dn d r) l) ((C.K g d r) x)) ((C.K g d s) y)
  rw [sum_comm, sum_comm (s := range 4), sum_comm (s := range 4), ← sum_add_distrib]
  --> ⊢ ∑ x_1 ∈ range 3, (∑ x_2 ∈ range 4, thr d 1 x_1 r x_2 * ((C.cpl b (dn d r) x_1) ((C.K g d r) x)) (∑ r ∈ range 4, fin d 1 r x_2 • (C.K g d r) y) + ∑ x_2 ∈ range 4, thr d 2 x_1 r x_2 * ((C.cpl b (dn d r) x_1) ((C.K g d r) x)) (∑ r ∈ range 4, fin d 2 r x_2 • (C.K g d r) y)) = ∑ y_1 ∈ range 3, ∑ x_1 ∈ range 4, start d y_1 r x_1 * ((C.cpl b (dn d r) y_1) ((C.K g d r) x)) ((C.K g d x_1) y)
  refine sum_congr rfl fun l _ => ?_
  --> l : ℕ;  x✝ : l ∈ range 3
  --> ⊢ ∑ x_1 ∈ range 4, thr d 1 l r x_1 * ((C.cpl b (dn d r) l) ((C.K g d r) x)) (∑ r ∈ range 4, fin d 1 r x_1 • (C.K g d r) y) + ∑ x_1 ∈ range 4, thr d 2 l r x_1 * ((C.cpl b (dn d r) l) ((C.K g d r) x)) (∑ r ∈ range 4, fin d 2 r x_1 • (C.K g d r) y) = ∑ x_1 ∈ range 4, start d l r x_1 * ((C.cpl b (dn d r) l) ((C.K g d r) x)) ((C.K g d x_1) y)
  simp [sum4, sum2, start, fin]; ring

/-- Any four multiplets in which `g` is empty are the parts of one multiplet. -/
lemma K_onto (h : ⟪g, g⟫ = 1) {d : ℕ} (hd : 0 < d) (S : Submodule ℝ E) (hS : ∀ σ, ∀ x ∈ S, C.d σ g x ∈ S)
    (y : ℕ → ℕ → E) (hy : ∀ s μ, y s μ ∈ S) (h0 : ∀ s μ σ, C.c σ g (y s μ) = 0) :
    ∃ x : ℕ → E, (∀ μ, x μ ∈ S) ∧ ∀ s < 4, ∀ μ < dn d s, C.K g d s x μ = y s μ := by
  obtain ⟨u, v, hu, hv, h1, h2⟩ := cg_onto hd (S ⊓ ⨅ σ, LinearMap.ker (C.c σ g)) (y 1) (y 2) (by simp [hy, h0]) (by simp [hy, h0])
  --> u v : ℕ → E;  hu : ∀ (μ : ℕ), u μ ∈ S ⊓ ⨅ σ, ((C.c σ) g).ker
  --> hv : ∀ (μ : ℕ), v μ ∈ S ⊓ ⨅ σ, ((C.c σ) g).ker;  h1 : ∀ μ < d + 1, up d u v μ = y 1 μ
  --> h2 : ∀ μ < d - 1, down d u v μ = y 2 μ
  simp only [Submodule.mem_inf, Submodule.mem_iInf, LinearMap.mem_ker, forall_and] at hu hv
  --> hu : (∀ (x : ℕ), u x ∈ S) ∧ ∀ (x : ℕ) (i : Fin 2), ((C.c i) g) (u x) = 0
  --> hv : (∀ (x : ℕ), v x ∈ S) ∧ ∀ (x : ℕ) (i : Fin 2), ((C.c i) g) (v x) = 0
  refine ⟨fun μ => y 0 μ + C.d 0 g (u μ) + C.d 1 g (v μ) + C.d 0 g (C.d 1 g (y 3 μ)), fun μ => ?_, fun s hs μ hμ => ?_⟩
  --> μ : ℕ
  --> ⊢ (fun μ => y 0 μ + ((C.d 0) g) (u μ) + ((C.d 1) g) (v μ) + ((C.d 0) g) (((C.d 1) g) (y 3 μ))) μ ∈ S
  · exact S.add_mem (S.add_mem (S.add_mem (hy _ _) (hS _ _ (hu.1 _))) (hS _ _ (hv.1 _))) (hS _ _ (hS _ _ (hy _ _)))
  --> s : ℕ;  hs : s < 4;  μ : ℕ;  hμ : μ < dn d s
  --> ⊢ (C.K g d s) (fun μ => y 0 μ + ((C.d 0) g) (u μ) + ((C.d 1) g) (v μ) + ((C.d 0) g) (((C.d 1) g) (y 3 μ))) μ = y s μ
  · interval_cases s <;>
      simp [-inner_self_eq_norm_sq_to_K, K_apply, M, up, down, C.cd, h, h0, hu.2, hv.2, C.P_d h, C.P_fix h (h0 _ _), C.P_fix h (hu.2 _), C.P_fix h (hv.2 _)]
    --> hs : 1 < 4;  hμ : μ < dn d 1  ⊢ (√↑μ / √↑d) • u (μ - 1) + (√(↑d - ↑μ) / √↑d) • v μ = y 1 μ
    · exact h1 μ hμ
    --> hs : 2 < 4;  hμ : μ < dn d 2
    --> ⊢ (√(↑d - (↑μ + 1)) / √↑d) • u μ - (√(↑μ + 1) / √↑d) • v (μ + 1) = y 2 μ
    · exact h2 μ hμ

end CAR
end AIM
end

/-! # Finite sums, positive matrices and sectors -/
noncomputable section
namespace AIM
open Finset

variable {V : Type} [AddCommGroup V] [Module ℝ V]

open scoped MatrixOrder in
/-- A positive matrix stays positive when its vectors take values in a space with a positive form. -/
lemma psd_fintype {ι : Type} [Fintype ι] (M : ι → ι → ℝ) (hs : ∀ i j, M i j = M j i)
    (hM : ∀ x : ι → ℝ, 0 ≤ ∑ i, ∑ j, x i * M i j * x j) (β : Form V) (hβ : ∀ x, 0 ≤ β x x) (v : ι → V) :
    0 ≤ ∑ i, ∑ j, M i j * β (v i) (v j) := by
  classical
  have : (Matrix.of M).PosSemidef := by
    refine .of_dotProduct_mulVec_nonneg (by ext i j; simp [hs j i]) fun x => ?_
    --> x : ι → ℝ  ⊢ 0 ≤ star x ⬝ᵥ Matrix.of M *ᵥ x
    simpa [dotProduct, Matrix.mulVec, mul_sum, mul_assoc] using hM x
  obtain ⟨B, hB⟩ := CStarAlgebra.nonneg_iff_eq_star_mul_self.1 this.nonneg
  --> B : Matrix ι ι ℝ;  hB : Matrix.of M = star B * B
  have e i j : M i j = ∑ k, B k i * B k j := by simpa [Matrix.mul_apply] using congr($hB i j)
  refine (sum_nonneg (s := univ) fun k _ => hβ (∑ i, B k i • v i)).trans_eq ?_
  --> ⊢ ∑ i, (β (∑ i_1, B i i_1 • v i_1)) (∑ i_1, B i i_1 • v i_1) = ∑ i, ∑ j, M i j * (β (v i)) (v j)
  simp only [LinearMap.map_sum₂, LinearMap.map_smul₂]
  --> ⊢ ∑ x, ∑ x_1, B x x_1 • (β (v x_1)) (∑ i, B x i • v i) = ∑ i, ∑ j, M i j * (β (v i)) (v j)
  simp only [map_sum, map_smul, smul_eq_mul, e, sum_mul, mul_sum]
  --> ⊢ ∑ x, ∑ x_1, ∑ i, B x x_1 * (B x i * (β (v x_1)) (v i)) = ∑ x, ∑ x_1, ∑ i, B i x * B i x_1 * (β (v x)) (v x_1)
  rw [sum_comm]; refine sum_congr rfl fun i _ => ?_
  --> i : ι;  x✝ : i ∈ univ
  --> ⊢ ∑ x, ∑ i_1, B x i * (B x i_1 * (β (v i)) (v i_1)) = ∑ x, ∑ i_1, B i_1 i * B i_1 x * (β (v i)) (v x)
  rw [sum_comm]; /-> ⊢ ∑ y, ∑ x, B x i * (B x y * (β (v i)) (v y)) = ∑ x, ∑ i_1, B i_1 i * B i_1 x * (β (v i)) (v x) -/ simp only [mul_assoc]

lemma psd_finset {ι : Type} (s : Finset ι) (M : ι → ι → ℝ) (β : Form V)
    (hs : (∀ i ∈ s, ∀ j ∈ s, M i j = M j i) ∨ ∀ x y, β x y = β y x)
    (hM : ∀ x : ι → ℝ, 0 ≤ ∑ i ∈ s, ∑ j ∈ s, x i * M i j * x j) (hβ : ∀ x, 0 ≤ β x x) (v : ι → V) :
    0 ≤ ∑ i ∈ s, ∑ j ∈ s, M i j * β (v i) (v j) := by
  classical
  have := psd_fintype (ι := s) (fun i j => M i j + M j i) (fun _ _ => add_comm _ _) (fun x => by
    --> x : ↥s → ℝ  ⊢ 0 ≤ ∑ i, ∑ j, x i * (M ↑i ↑j + M ↑j ↑i) * x j
    have := hM fun i => if h : i ∈ s then x ⟨i, h⟩ else 0
    --> this : 0 ≤ ∑ i ∈ s, ∑ j ∈ s, (if h : i ∈ s then x ⟨i, h⟩ else 0) * M i j * if h : j ∈ s then x ⟨j, h⟩ else 0
    simp only [← sum_coe_sort s, coe_mem, dite_true] at this
    --> this : 0 ≤ ∑ x_1, ∑ x_2, x ⟨↑x_1, ⋯⟩ * M ↑x_1 ↑x_2 * x ⟨↑x_2, ⋯⟩
    simp only [mul_add, add_mul, sum_add_distrib]
    --> ⊢ 0 ≤ ∑ x_1, ∑ x_2, x x_1 * M ↑x_1 ↑x_2 * x x_2 + ∑ x_1, ∑ x_2, x x_1 * M ↑x_2 ↑x_1 * x x_2
    refine add_nonneg this (this.trans_eq ?_)
    --> ⊢ ∑ x_1, ∑ x_2, x ⟨↑x_1, ⋯⟩ * M ↑x_1 ↑x_2 * x ⟨↑x_2, ⋯⟩ = ∑ x_1, ∑ x_2, x x_1 * M ↑x_2 ↑x_1 * x x_2
    rw [sum_comm]; exact sum_congr rfl fun _ _ => sum_congr rfl fun _ _ => by ring) β hβ (fun i => v i)
  --> this : 0 ≤ ∑ i, ∑ j, (M ↑i ↑j + M ↑j ↑i) * (β (v ↑i)) (v ↑j)
  simp only [add_mul, sum_add_distrib] at this
  --> this : 0 ≤ ∑ x, ∑ x_1, M ↑x ↑x_1 * (β (v ↑x)) (v ↑x_1) + ∑ x, ∑ x_1, M ↑x_1 ↑x * (β (v ↑x)) (v ↑x_1)
  have e : ∑ i : s, ∑ j : s, M j i * β (v i) (v j) = ∑ i : s, ∑ j : s, M i j * β (v i) (v j) := by
    rcases hs with h | h
    --> h : ∀ i ∈ s, ∀ j ∈ s, M i j = M j i
    · exact sum_congr rfl fun i _ => sum_congr rfl fun j _ => by rw [h i i.2 j j.2]
    --> h : ∀ (x y : V), (β x) y = (β y) x
    · rw [sum_comm]; /-> ⊢ ∑ y, ∑ x, M ↑y ↑x * (β (v ↑x)) (v ↑y) = ∑ i, ∑ j, M ↑i ↑j * (β (v ↑i)) (v ↑j) -/ exact sum_congr rfl fun i _ => sum_congr rfl fun j _ => by rw [h]
  simp only [← sum_coe_sort s]; /-> ⊢ 0 ≤ ∑ i, ∑ i_1, M ↑i ↑i_1 * (β (v ↑i)) (v ↑i_1) -/ linarith

def pair (β : Form V) (m m' : ℕ) (M : ℕ → ℕ → ℝ) (u v : ℕ → V) : ℝ :=
  ∑ i ∈ range m, ∑ j ∈ range m', M i j * β (u i) (v j)

def PSD (n : ℕ) (M : ℕ → ℕ → ℝ) : Prop := … (left out)

def BlockPSD (T : ℕ) (m : ℕ → ℕ) (M : ℕ → ℕ → ℕ → ℕ → ℝ) : Prop :=
  ∀ x : ℕ → ℕ → ℝ, 0 ≤ ∑ t ∈ range T, ∑ i ∈ range (m t), ∑ u ∈ range T, ∑ j ∈ range (m u), x t i * M t u i j * x u j

lemma BlockPSD.nonneg {T m M} (h : BlockPSD T m M) (β : Form V)
    (hs : (∀ t u i j, M t u i j = M u t j i) ∨ ∀ x y, β x y = β y x) (hβ : ∀ x, 0 ≤ β x x) (v : ℕ → ℕ → V) :
    0 ≤ ∑ t ∈ range T, ∑ u ∈ range T, pair β (m t) (m u) (M t u) (v t) (v u) := by
  have := psd_finset ((range T).sigma fun t => range (m t)) (fun p q => M p.1 q.1 p.2 q.2) β
    (hs.imp (fun h _ _ _ _ => h _ _ _ _) id) (fun x => by simpa only [sum_sigma] using h fun t i => x ⟨t, i⟩) hβ (fun p => v p.1 p.2)
  --> this : 0 ≤ ∑ i ∈ (range T).sigma fun t => range (m t), ∑ j ∈ (range T).sigma fun t => range (m t), M i.fst j.fst i.snd j.snd * (β (v i.fst i.snd)) (v j.fst j.snd)
  simp only [sum_sigma] at this
  --> this : 0 ≤ ∑ x ∈ range T, ∑ x_1 ∈ range (m x), ∑ x_2 ∈ range T, ∑ x_3 ∈ range (m x_2), M x x_2 x_1 x_3 * (β (v x x_1)) (v x_2 x_3)
  exact this.trans_eq (sum_congr rfl fun _ _ => sum_comm)

/-- The matrix `W M W'ᵀ`. -/
def cong (m m' : ℕ) (W M W' : ℕ → ℕ → ℝ) (i j : ℕ) : ℝ := ∑ k ∈ range m, W i k * ∑ l ∈ range m', W' j l * M k l

lemma cong_symm (m m' W W') {M M' : ℕ → ℕ → ℝ} (h : ∀ i j, M i j = M' j i) (i j) :
    cong m m' W M W' i j = cong m' m W' M' W j i := by
  simp only [cong, mul_sum]; rw [sum_comm]
  --> ⊢ ∑ y ∈ range m', ∑ x ∈ range m, W i x * (W' j y * M x y) = ∑ x ∈ range m', ∑ i_1 ∈ range m, W' j x * (W i i_1 * M' x i_1)
  exact sum_congr rfl fun _ _ => sum_congr rfl fun _ _ => by rw [h]; /-> x✝² : x✝³ ∈ range m';  x✝ : x✝¹ ∈ range m  ⊢ W i x✝¹ * (W' j x✝³ * M' x✝³ x✝¹) = W' j x✝³ * (W i x✝¹ * M' x✝³ x✝¹) -/ ring

lemma sum_swap22 {α β γ δ} (a : Finset α) (b : Finset β) (c : Finset γ) (d : Finset δ) (f : α → β → γ → δ → ℝ) :
    ∑ i ∈ a, ∑ j ∈ b, ∑ k ∈ c, ∑ l ∈ d, f i j k l = ∑ k ∈ c, ∑ l ∈ d, ∑ i ∈ a, ∑ j ∈ b, f i j k l := …  -- left out, as it's much like another proof
lemma sum_swap21 {α β γ} (a : Finset α) (b : Finset β) (c : Finset γ) (f : α → β → γ → ℝ) :
    ∑ i ∈ a, ∑ j ∈ b, ∑ k ∈ c, f i j k = ∑ k ∈ c, ∑ i ∈ a, ∑ j ∈ b, f i j k := by
  simpa only [sum_product] using sum_comm (s := a ×ˢ b) (t := c) (f := fun p q => f p.1 p.2 q)

lemma form_sum {α γ} (β : Form V) (a : Finset α) (b : Finset γ) (p : α → ℝ) (q : γ → ℝ) (u : α → V) (v : γ → V) :
    β (∑ i ∈ a, p i • u i) (∑ j ∈ b, q j • v j) = ∑ i ∈ a, ∑ j ∈ b, p i * q j * β (u i) (v j) := by
  simp only [LinearMap.map_sum₂, LinearMap.map_smul₂]
  --> ⊢ ∑ x ∈ a, p x • (β (u x)) (∑ j ∈ b, q j • v j) = ∑ i ∈ a, ∑ j ∈ b, p i * q j * (β (u i)) (v j)
  simp only [map_sum, map_smul, smul_eq_mul, mul_sum, mul_assoc]

variable (β : Form V)
lemma pair_cong (n n' m m' W M W') (u v : ℕ → V) : pair β n n' (cong m m' W M W') u v =
    pair β m m' M (fun k => ∑ i ∈ range n, W i k • u i) (fun l => ∑ j ∈ range n', W' j l • v j) := by
  simp only [pair, cong, form_sum, mul_sum, sum_mul]
  --> ⊢ ∑ x ∈ range n, ∑ x_1 ∈ range n', ∑ x_2 ∈ range m, ∑ i ∈ range m', W x x_2 * (W' x_1 i * M x_2 i) * (β (u x)) (v x_1) = ∑ x ∈ range m, ∑ x_1 ∈ range m', ∑ x_2 ∈ range n, ∑ i ∈ range n', M x x_1 * (W x_2 x * W' i x_1 * (β (u x_2)) (v i))
  rw [sum_swap22]; repeat refine sum_congr rfl fun _ _ => ?_
  --> x✝⁶ : x✝⁷ ∈ range m;  x✝⁴ : x✝⁵ ∈ range m';  x✝² : x✝³ ∈ range n;  x✝ : x✝¹ ∈ range n'
  --> ⊢ W x✝³ x✝⁷ * (W' x✝¹ x✝⁵ * M x✝⁷ x✝⁵) * (β (u x✝³)) (v x✝¹) = M x✝⁷ x✝⁵ * (W x✝³ x✝⁷ * W' x✝¹ x✝⁵ * (β (u x✝³)) (v x✝¹))
  ring
lemma pair_sum (m m' M) (T T' : ℕ) (u v : ℕ → ℕ → V) :
    pair β m m' M (fun k => ∑ t ∈ range T, u t k) (fun k => ∑ t ∈ range T', v t k) =
    ∑ t ∈ range T, ∑ t' ∈ range T', pair β m m' M (u t) (v t') := by
  simp only [pair, LinearMap.map_sum₂]; simp only [map_sum, mul_sum]; /-> ⊢ ∑ x ∈ range m, ∑ x_1 ∈ range m', ∑ x_2 ∈ range T, ∑ i ∈ range T', M x x_1 * (β (u x_2 x)) (v i x_1) = ∑ t ∈ range T, ∑ t' ∈ range T', ∑ i ∈ range m, ∑ j ∈ range m', M i j * (β (u t i)) (v t' j) -/ rw [sum_swap22]
lemma pair_sub (m m') (M M' : ℕ → ℕ → ℝ) (u v) :
    pair β m m' (fun i j => M i j - M' i j) u v = pair β m m' M u v - pair β m m' M' u v := by
  simp only [pair, sub_mul, sum_sub_distrib]
lemma pair_add (m m') (M M' : ℕ → ℕ → ℝ) (u v) :
    pair β m m' (fun i j => M i j + M' i j) u v = pair β m m' M u v + pair β m m' M' u v := by
  simp only [pair, add_mul, sum_add_distrib]
lemma pair_mul (m m') (c : ℝ) (M : ℕ → ℕ → ℝ) (u v) :
    pair β m m' (fun i j => c * M i j) u v = c * pair β m m' M u v := by
  simp only [pair, mul_sum, mul_assoc]
lemma pair_msum (m m' T) (M : ℕ → ℕ → ℕ → ℝ) (u v) :
    pair β m m' (fun i j => ∑ t ∈ range T, M t i j) u v = ∑ t ∈ range T, pair β m m' (M t) u v := by
  simp only [pair, sum_mul]; rw [sum_swap21]
@[simp] lemma pair_zero_left (m M u v) : pair β 0 m M u v = 0 := by simp [pair]
@[simp] lemma pair_zero_right (m M u v) : pair β m 0 M u v = 0 := by simp [pair]

/-- A sector's label is 16 times its number of singlet pairs plus its spin dimension. -/
def Sectors (n A : ℕ) (m : ℕ → ℕ) : Prop := ∀ a < A, m a ≠ 0 → 0 < a % 16 ∧ a % 16 + n < 15 ∧ a + 16 * n < A

lemma sum_shift {A o : ℕ} (f : ℕ → ℝ) (h : ∀ a < A, (a = 0 ∨ A ≤ a + o) → f a = 0) :
    ∑ a ∈ range A, f a = ∑ b ∈ range A, f (b - o) := by
  refine sum_bij_ne_zero (fun a _ _ => a + o) ?_ ?_ ?_ (by simp)
  --> ⊢ ∀ a ∈ range A, f a ≠ 0 → a + o ∈ range A
  · intro a ha hf; rw [mem_range] at *; have := mt (h a ha) hf; /-> a : ℕ;  ha : a < A;  hf : f a ≠ 0;  this : ¬(a = 0 ∨ A ≤ a + o)  ⊢ a + o < A -/ omega
  --> ⊢ ∀ a₁ ∈ range A, f a₁ ≠ 0 → ∀ a₂ ∈ range A, f a₂ ≠ 0 → a₁ + o = a₂ + o → a₁ = a₂
  · intros; /-> h₁₁✝ : a₁✝ ∈ range A;  h₁₂✝ : f a₁✝ ≠ 0;  h₂₁✝ : a₂✝ ∈ range A;  h₂₂✝ : f a₂✝ ≠ 0;  a✝ : a₁✝ + o = a₂✝ + o  ⊢ a₁✝ = a₂✝ -/ omega
  --> ⊢ ∀ b ∈ range A, f (b - o) ≠ 0 → ∃ a, ∃ (_ : a ∈ range A) (_ : f a ≠ 0), a + o = b
  · intro b hb hf; rw [mem_range] at hb
    --> b : ℕ;  hb : b < A;  hf : f (b - o) ≠ 0
    have := mt (h (b - o) (by omega)) hf
    --> this : ¬(b - o = 0 ∨ A ≤ b - o + o)
    exact ⟨b - o, mem_range.2 (by omega), hf, by omega⟩

lemma sum16 {M} [AddCommMonoid M] (f : ℕ → ℕ → M) :
    ∑ p ∈ range 16, f (p / 4) (p % 4) = ∑ u ∈ range 4, ∑ t ∈ range 4, f u t := by
  simp [sum_range_succ, add_assoc]

lemma sum_range_congr {M} [AddCommMonoid M] {n : ℕ} {f g : ℕ → M} (h : ∀ i < n, f i = g i) :
    ∑ i ∈ range n, f i = ∑ i ∈ range n, g i := sum_congr rfl fun i hi => h i (mem_range.1 hi)

/-! Blocks laid end to end. -/
def offs (m : ℕ → ℕ) (t : ℕ) : ℕ := ∑ u ∈ range t, m u
lemma offs_succ (m t) : offs m (t + 1) = offs m t + m t := sum_range_succ _ _
lemma offs_mono (m) {t u} (h : t ≤ u) : offs m t ≤ offs m u := sum_le_sum_of_subset (range_mono h)
lemma offs_lt {m t u i} (h : t < u) (hi : i < m t) : offs m t + i < offs m u := by
  have := offs_mono m (show t + 1 ≤ u from h); rw [offs_succ] at this; /-> this : offs m t + m t ≤ offs m u -/ omega
def partOf (T : ℕ) (m : ℕ → ℕ) (x : ℕ) : ℕ := ∑ u ∈ range T, if offs m (u + 1) ≤ x then 1 else 0
lemma partOf_eq {T m t i} (ht : t < T) (hi : i < m t) : partOf T m (offs m t + i) = t := by
  rw [partOf, ← card_filter]; refine Eq.trans (congrArg _ ?_) (card_range t)
  --> ⊢ {i_1 ∈ range T | offs m (i_1 + 1) ≤ offs m t + i} = range t
  ext u; simp only [mem_filter, mem_range]
  --> u : ℕ  ⊢ u < T ∧ offs m (u + 1) ≤ offs m t + i ↔ u < t
  rcases lt_or_ge u t with h | h
  --> h : u < t
  · have := offs_mono m (show u + 1 ≤ t from h); /-> this : offs m (u + 1) ≤ offs m t -/ omega
  --> h : t ≤ u
  · have := offs_lt (show t < u + 1 by omega) hi; /-> this : offs m t + i < offs m (u + 1) -/ omega
lemma sum_offs (m T) (f : ℕ → ℝ) : ∑ x ∈ range (offs m T), f x = ∑ t ∈ range T, ∑ i ∈ range (m t), f (offs m t + i) := by
  induction T with
  --> ⊢ ∑ x ∈ range (offs m 0), f x = ∑ t ∈ range 0, ∑ i ∈ range (m t), f (offs m t + i)
  | zero => simp [offs]
  --> ih : ∑ x ∈ range (offs m T), f x = ∑ t ∈ range T, ∑ i ∈ range (m t), f (offs m t + i)
  --> ⊢ ∑ x ∈ range (offs m (T + 1)), f x = ∑ t ∈ range (T + 1), ∑ i ∈ range (m t), f (offs m t + i)
  | succ T ih => rw [offs_succ, sum_range_add, ih, sum_range_succ]

lemma PSD.block {T m F M} (h : PSD (offs m T) F)
    (e : ∀ t < T, ∀ i < m t, ∀ u < T, ∀ j < m u, offs m u + j ≤ offs m t + i →
      F (offs m t + i) (offs m u + j) + F (offs m u + j) (offs m t + i) = M t u i j + M u t j i) : BlockPSD T m M := by
  intro x
  --> x : ℕ → ℕ → ℝ
  --> ⊢ 0 ≤ ∑ t ∈ range T, ∑ i ∈ range (m t), ∑ u ∈ range T, ∑ j ∈ range (m u), x t i * M t u i j * x u j
  have h := h fun p => x (partOf T m p) (p - offs m (partOf T m p))
  --> h : 0 ≤ ∑ i ∈ range (offs m T), ∑ j ∈ range (offs m T), x (partOf T m i) (i - offs m (partOf T m i)) * F i j * x (partOf T m j) (j - offs m (partOf T m j))
  simp only [sum_offs] at h
  --> h : 0 ≤ ∑ t ∈ range T, ∑ i ∈ range (m t), ∑ t_1 ∈ range T, ∑ i_1 ∈ range (m t_1), x (partOf T m (offs m t + i)) (offs m t + i - offs m (partOf T m (offs m t + i))) * F (offs m t + i) (offs m t_1 + i_1) * x (partOf T m (offs m t_1 + i_1)) (offs m t_1 + i_1 - offs m (partOf T m (offs m t_1 + i_1)))
  refine h.trans_eq (mul_left_cancel₀ two_ne_zero ?_)
  --> ⊢ 2 * ∑ t ∈ range T, ∑ i ∈ range (m t), ∑ t_1 ∈ range T, ∑ i_1 ∈ range (m t_1), x (partOf T m (offs m t + i)) (offs m t + i - offs m (partOf T m (offs m t + i))) * F (offs m t + i) (offs m t_1 + i_1) * x (partOf T m (offs m t_1 + i_1)) (offs m t_1 + i_1 - offs m (partOf T m (offs m t_1 + i_1))) = 2 * …
  have sw (f : ℕ → ℕ → ℕ → ℕ → ℝ) : 2 * ∑ t ∈ range T, ∑ i ∈ range (m t), ∑ u ∈ range T, ∑ j ∈ range (m u), f t i u j
      = ∑ t ∈ range T, ∑ i ∈ range (m t), ∑ u ∈ range T, ∑ j ∈ range (m u), (f t i u j + f u j t i) := by
    simp only [sum_add_distrib, two_mul]; congr 1
    --> ⊢ … = ∑ x ∈ range T, ∑ x_1 ∈ range (m x), ∑ x_2 ∈ range T, ∑ x_3 ∈ range (m x_2), f x_2 x_3 x x_1
    simpa only [sum_sigma] using sum_comm (s := (range T).sigma fun t => range (m t))
      (t := (range T).sigma fun t => range (m t)) (f := fun p q => f p.1 p.2 q.1 q.2)
  rw [sw, sw]
  refine sum_range_congr fun t ht => sum_range_congr fun i hi => sum_range_congr fun u hu => sum_range_congr fun j hj => ?_
  --> t : ℕ;  ht : t < T;  i : ℕ;  hi : i < m t;  u : ℕ;  hu : u < T;  j : ℕ;  hj : j < m u
  --> ⊢ … * F (offs m t + i) (offs m u + j) * x (partOf T m (offs m u + j)) (offs m u + j - offs m (partOf T m (offs m u + j))) + x (partOf T m (offs m u + j)) (offs m u + j - offs m (partOf T m (offs m u + j))) * F (offs m u + j) (offs m t + i) * x (partOf T m (offs m t + i)) (offs m t + i - offs m (partOf T m (offs m t + i))) = x t i * M t u i j * x u j + x u j * M u t j i * x t i
  simp only [partOf_eq ht hi, partOf_eq hu hj, Nat.add_sub_cancel_left]
  --> ⊢ x t i * F (offs m t + i) (offs m u + j) * x u j + x u j * F (offs m u + j) (offs m t + i) * x t i = …
  rcases le_total (offs m u + j) (offs m t + i) with h | h
  --> h : offs m u + j ≤ offs m t + i
  · linear_combination x t i * x u j * e t ht i hi u hu j hj h
  --> h : offs m t + i ≤ offs m u + j
  · linear_combination x t i * x u j * e u hu j hj t ht i hi h

/-- A sparse vector, as a list of positions and values. -/
def dense (n : ℕ) (idx : ℕ → ℕ) (val : ℕ → ℝ) (k : ℕ) : ℝ := ∑ p ∈ range n, if idx p = k then val p else 0
lemma sum_dense {n m : ℕ} {idx : ℕ → ℕ} (val : ℕ → ℝ) (h : ∀ p < n, idx p < m) (f : ℕ → ℝ) :
    ∑ p ∈ range n, val p * f (idx p) = ∑ k ∈ range m, dense n idx val k * f k := by
  simp only [dense, sum_mul]; rw [sum_comm]
  --> ⊢ ∑ p ∈ range n, val p * f (idx p) = ∑ y ∈ range n, ∑ x ∈ range m, (if idx y = x then val y else 0) * f x
  exact sum_range_congr fun p hp => by simp [h p hp]

end AIM
end

/-! # One step of the renormalisation -/
noncomputable section
namespace AIM
open Finset
open scoped RealInnerProductSpace

variable {O E : Type} [NormedAddCommGroup O] [InnerProductSpace ℝ O]
  [NormedAddCommGroup E] [InnerProductSpace ℝ E]

/-- The old window is `c g + s b`. The orbital `g` has energy `ε`, repulsion `U` and hopping `σ` to `b`. -/
structure Par where
  (c s ε σ U γ : ℝ)

def Par.en (p : Par) (r : ℕ) : ℝ := if r = 0 then p.γ else if r = 3 then p.γ + 2 * p.ε + p.U else p.γ + p.ε

/-- How an operator of kind `k` (energy, two couplings, overlap) feeds one of kind `l`. -/
def Par.coef (p : Par) (d k l r s : ℕ) : ℝ :=
  if l = 3 then (if k = 3 ∧ r = s then 1 else 0)
  else if k = 3 then (if l = 0 ∧ r = s then p.en r else 0) + 2 * p.σ * start d l r s
  else if k = 0 then thr d 0 l r s
  else (if l = 0 then p.c * fin d k r s else 0) + p.s * thr d k l r s

lemma coef_sh (p : Par) {d k l r s : ℕ} (hk : k < 4) (hl : l < 4) (hr : r < 4) (hs : s < 4)
    (h : sh (k % 3) + sh s ≠ sh r + sh (l % 3)) : p.coef d k l r s = 0 := by
  interval_cases k <;> interval_cases l <;> interval_cases r <;> interval_cases s <;>
    first | exact absurd rfl h | simp [Par.coef, start, sum2, sum4, thr, fin]
lemma fin_sh {d k r s : ℕ} (hk : k < 3) (hr : r < 4) (hs : s < 4) (h : sh k + sh s ≠ sh r) : fin d k r s = 0 := by
  interval_cases k <;> interval_cases r <;> interval_cases s <;> first | exact absurd rfl h | simp [fin]

def size (m : ℕ → ℕ) (b s : ℕ) : ℕ := if b % 16 = 0 then 0 else m (b - sh s)

lemma sh_le {s} (h : s < 4) : sh s ≤ 16 := by unfold sh; /-> ⊢ (if s < 2 then s else s + 13) ≤ 16 -/ split_ifs <;> omega
@[simp] lemma sh_zero : sh 0 = 0 := rfl
lemma dn_mod {a s} (hs : s < 4) (h : 0 < a % 16) (h' : a % 16 < 15) : (a + sh s) % 16 = dn (a % 16) s := by
  unfold sh dn; /-> ⊢ (a + if s < 2 then s else s + 13) % 16 = if s = 1 then a % 16 + 1 else if s = 2 then a % 16 - 1 else a % 16 -/ split_ifs <;> omega
lemma dn_le (d s) : dn d s ≤ d + 1 := by unfold dn; /-> ⊢ (if s = 1 then d + 1 else if s = 2 then d - 1 else d) ≤ d + 1 -/ split_ifs <;> omega

lemma Sectors.weak {A m} (h : Sectors 2 A m) : Sectors 1 A m := fun a ha hm => by have := h a ha hm; /-> this : 0 < a % 16 ∧ a % 16 + 2 < 15 ∧ a + 16 * 2 < A  ⊢ 0 < a % 16 ∧ a % 16 + 1 < 15 ∧ a + 16 * 1 < A -/ omega
lemma Sectors.size {A m s} (h : Sectors 2 A m) (hs : s < 4) : Sectors 1 A (size m · s) := fun b hb hm => by
  --> ⊢ 0 < b % 16 ∧ b % 16 + 1 < 15 ∧ b + 16 * 1 < A
  simp only [AIM.size, ne_eq, ite_eq_left_iff, Classical.not_imp] at hm
  --> hm : ¬b % 16 = 0 ∧ ¬m (b - sh s) = 0
  have := h _ (by omega) hm.2
  --> this : 0 < (b - sh s) % 16 ∧ (b - sh s) % 16 + 2 < 15 ∧ b - sh s + 16 * 2 < A
  have h1 := hm.1
  --> h1 : ¬b % 16 = 0
  unfold sh at this; /-> this : 0 < (b - if s < 2 then s else s + 13) % 16 ∧ (b - if s < 2 then s else s + 13) % 16 + 2 < 15 ∧ (b - if s < 2 then s else s + 13) + 16 * 2 < A -/ split_ifs at this <;> omega

def sz2 (m : ℕ → ℕ) (J p : ℕ) : ℕ := size (size m · (p % 4)) J (p / 4)
def par2 (J p : ℕ) : ℕ := J - sh (p / 4) - sh (p % 4)
def Par.gt (P : Par) (J p r u : ℕ) : ℝ := gate P.c P.s (par2 J p % 16) (p % 4) (p / 4) r u
def Par.loc (P : Par) (J p q : ℕ) : ℝ :=
  ∑ l ∈ range 3, P.coef (par2 J p % 16) 3 l (p % 4) (q % 4) * fin ((J - sh (p / 4)) % 16) l (p / 4) (q / 4)

lemma gate_sh {c s d t u r e} (h : sh t + sh u ≠ sh r + sh e) : gate c s d t u r e = 0 := if_pos h

lemma gate_size {A m J t v r u c s} (hm : Sectors 2 A m) (hJ : J < A) (ht : t < 4) (hv : v < 4) (hr : r < 4) (hu : u < 4)
    (h : gate c s ((J - sh v - sh t) % 16) t v r u ≠ 0) : size (size m · t) J v = size (size m · r) J u := by
  have e : sh t + sh v = sh r + sh u := by by_contra e; /-> e : ¬sh t + sh v = sh r + sh u  ⊢ False -/ exact h (gate_sh e)
  have e' : J - sh u - sh r = J - sh v - sh t := by omega
  simp only [size, e']
  --> ⊢ (if J % 16 = 0 then 0 else if (J - sh v) % 16 = 0 then 0 else m (J - sh v - sh t)) = if J % 16 = 0 then 0 else if (J - sh u) % 16 = 0 then 0 else m (J - sh v - sh t)
  by_cases h0 : m (J - sh v - sh t) = 0
  --> h0 : m (J - sh v - sh t) = 0
  · simp [h0]
  --> h0 : ¬m (J - sh v - sh t) = 0
  by_cases h1 : J % 16 = 0
  --> h1 : J % 16 = 0
  · simp [h1]
  --> h1 : ¬J % 16 = 0
  have := hm _ (by omega) h0
  --> this : 0 < (J - sh v - sh t) % 16 ∧ (J - sh v - sh t) % 16 + 2 < 15 ∧ J - sh v - sh t + 16 * 2 < A
  suffices (J - sh v) % 16 = 0 ↔ (J - sh u) % 16 = 0 by simp [this]
  by_cases h2 : (J - sh v - sh t) % 16 = 1
  --> h2 : (J - sh v - sh t) % 16 = 1
  · rw [h2] at h; clear h0 hm this e'
    --> h : gate c s 1 t v r u ≠ 0
    interval_cases t <;> interval_cases v <;> interval_cases r <;> interval_cases u <;>
      first | exact absurd e (by decide) | rfl | (simp [sh] at h2 ⊢; omega) | simp [gate, sh, sg, wt] at h
  --> h2 : ¬(J - sh v - sh t) % 16 = 1
  · have a1 := dn_mod (a := J - sh v - sh t) ht (by omega) (by omega)
    --> a1 : (J - sh v - sh t + sh t) % 16 = dn ((J - sh v - sh t) % 16) t
    have a2 := dn_mod (a := J - sh v - sh t) hr (by omega) (by omega)
    --> a2 : (J - sh v - sh t + sh r) % 16 = dn ((J - sh v - sh t) % 16) r
    have a3 s : 0 < dn ((J - sh v - sh t) % 16) s := by unfold dn; /-> ⊢ 0 < if s = 1 then (J - sh v - sh t) % 16 + 1 else if s = 2 then (J - sh v - sh t) % 16 - 1 else (J - sh v - sh t) % 16 -/ split_ifs <;> omega
    have := a3 t; have := a3 r
    --> this✝ : 0 < dn ((J - sh v - sh t) % 16) t;  this : 0 < dn ((J - sh v - sh t) % 16) r
    rw [show J - sh v - sh t + sh t = J - sh v by omega] at a1
    --> a1 : (J - sh v) % 16 = dn ((J - sh v - sh t) % 16) t
    rw [show J - sh v - sh t + sh r = J - sh u by omega] at a2
    --> a2 : (J - sh u) % 16 = dn ((J - sh v - sh t) % 16) r
    omega

/-- The two matrix inequalities of a step of the lower bound. -/
def LowerStep (A : ℕ) (P : Par) (m m' : ℕ → ℕ) (G G' : ℕ → ℕ → ℕ → ℝ) (X X' : ℕ → ℕ → ℕ → ℕ → ℕ → ℝ)
    (W : ℕ → ℕ → ℕ → ℕ → ℝ) : Prop :=
  (∀ b < A, BlockPSD 4 (size m b) fun r s i j =>
    (if r = s then 1 else 0) * G (b - sh r) i j - cong (m' b) (m' b) (W b r) (G' b) (W b s) i j) ∧
  ∀ J < A, BlockPSD 16 (sz2 m J) fun p q i j =>
    ∑ u ∈ range 4, ∑ r ∈ range 4, ∑ s ∈ range 4, P.gt J p r u * P.gt J q s u * X (J - sh u) r s i j
      + P.loc J p q * G (par2 J p) i j
      - cong (size m' J (p / 4)) (size m' J (q / 4)) (W (J - sh (p / 4)) (p % 4)) (X' J (p / 4) (q / 4))
          (W (J - sh (q / 4)) (q % 4)) i j

def Par.big (P : Par) (Op : ℕ → ℕ → ℕ → ℕ → ℝ) (b l r s i j : ℕ) : ℝ :=
  ∑ k ∈ range 4, P.coef ((b - sh r) % 16) k l r s * Op (b - sh r) k i j
def Par.image (P : Par) (m : ℕ → ℕ) (Op V : ℕ → ℕ → ℕ → ℕ → ℝ) (b l i j : ℕ) : ℝ :=
  ∑ r ∈ range 4, ∑ s ∈ range 4,
    cong (size m b r) (size m (b + sh (l % 3)) s) (V b r) (P.big Op b l r s) (V (b + sh (l % 3)) s) i j

/-- The two matrix inequalities of a step of the upper bound. -/
def UpperStep (A : ℕ) (P : Par) (m m' : ℕ → ℕ) (Op Op' V : ℕ → ℕ → ℕ → ℕ → ℝ) : Prop :=
  (∀ b < A, PSD (m' b) fun i j => Op' b 3 i j - P.image m Op V b 3 i j) ∧
  ∀ J < A, BlockPSD 4 (size m' J) fun u v i j => ∑ l ∈ range 3,
    fin ((J - sh u) % 16) l u v * (Op' (J - sh u) l i j - P.image m Op V (J - sh u) l i j)

namespace CAR
variable (C : CAR O E)

def term (p : Par) (g b : O) : Form E := p.ε • C.hp g g + (2 * p.σ) • C.hp b g + p.U • C.dbl g + p.γ • ip
def Phi (b : O) (R : Form E) (k d : ℕ) : Form (ℕ → E) := if k = 3 then mult R d else C.cpl b d k

structure Site (p : Par) (g b : O) (R : Form E) : Prop where
  gg : ⟪g, g⟫ = 1
  bb : ⟪b, b⟫ = 1
  bg : ⟪b, g⟫ = 0
  cs : p.c ^ 2 + p.s ^ 2 = 1
  comm : R ∈ C.Comm g
  pos : ∀ x, 0 ≤ R x x

lemma Phi_zero (b R) {l d} (hl : l < 4) (hd : d < 15) (h : d = 0 ∨ (d + sh (l % 3)) % 16 = 0) (x y) : C.Phi b R l d x y = 0 := by
  have : d = 0 ∨ d = 1 ∧ l = 2 := by unfold sh at h; /-> h : d = 0 ∨ (d + if l % 3 < 2 then l % 3 else l % 3 + 13) % 16 = 0 -/ split_ifs at h <;> omega
  rcases this with rfl | ⟨rfl, rfl⟩
  --> hd : 0 < 15;  h : 0 = 0 ∨ (0 + sh (l % 3)) % 16 = 0  ⊢ ((C.Phi b R l 0) x) y = 0
  · interval_cases l <;> simp [Phi, cpl_apply, mult_apply, dn, M, up]
  --> hd : 1 < 15;  hl : 2 < 4;  h : 1 = 0 ∨ (1 + sh (2 % 3)) % 16 = 0  ⊢ ((C.Phi b R 2 1) x) y = 0
  · simp [Phi, cpl_apply, mult_apply, dn]

variable {C} {P : Par} {g b : O} {R : Form E} {A : ℕ}

lemma Site.mpo (h : C.Site P g b R) {k d} (hk : k < 4) (hd : 0 < d) (x y) :
    C.Phi (P.c • g + P.s • b) (C.term P g b + R) k d x y = ∑ r ∈ range 4, ∑ s ∈ range 4, ∑ l ∈ range 4,
      P.coef d k l r s * C.Phi b R l (dn d r) (C.K g d r x) (C.K g (dn d (k % 3)) s y) := by
  have d0 : dn d 0 = d := rfl
  have l1 k (hk : k = 1 ∨ k = 2) : C.cpl (P.c • g + P.s • b) d k x y = P.c * C.cpl g d k x y + P.s * C.cpl b d k x y := by
    simp [cpl_apply, C.M_lin hk]
  interval_cases k
  --> hk : 0 < 4
  --> ⊢ ((C.Phi (P.c • g + P.s • b) (C.term P g b + R) 0 d) x) y = ∑ r ∈ range 4, ∑ s ∈ range 4, ∑ l ∈ range 4, P.coef d 0 l r s * … ((C.K g (dn d (0 % 3)) s) y)
  · simp [Phi, cpl_zero, C.K_complete' h.gg d x y, Par.coef, thr, sum4, d0]
  --> hk : 1 < 4
  --> ⊢ ((C.Phi (P.c • g + P.s • b) (C.term P g b + R) 1 d) x) y = ∑ r ∈ range 4, ∑ s ∈ range 4, ∑ l ∈ range 4, P.coef d 1 l r s * … ((C.K g (dn d (1 % 3)) s) y)
  · rw [Phi, if_neg (by simp), l1 _ (by simp), C.cpl_fin h.gg hd (by simp), C.cpl_thr' h.gg h.bg hd (by simp) _ _ _ fun _ _ _ _ => rfl]
    --> ⊢ P.c * ∑ r ∈ range 4, ∑ s ∈ range 4, fin d 1 r s * ((mult ip (dn d r)) ((C.K g d r) x)) ((C.K g (dn d 1) s) y) + P.s * ∑ r ∈ range 4, ∑ s ∈ range 4, ∑ l ∈ range 3, thr d 1 l r s * ((C.cpl b (dn d r) l) ((C.K g d r) x)) ((C.K g (dn d 1) s) y) = …
    simp [Phi, cpl_zero, Par.coef, thr, fin, sum4, sum3]; ring
  --> hk : 2 < 4
  --> ⊢ ((C.Phi (P.c • g + P.s • b) (C.term P g b + R) 2 d) x) y = ∑ r ∈ range 4, ∑ s ∈ range 4, ∑ l ∈ range 4, P.coef d 2 l r s * … ((C.K g (dn d (2 % 3)) s) y)
  · rw [Phi, if_neg (by simp), l1 _ (by simp), C.cpl_fin h.gg hd (by simp), C.cpl_thr' h.gg h.bg hd (by simp) _ _ _ fun _ _ _ _ => rfl]
    --> ⊢ P.c * ∑ r ∈ range 4, ∑ s ∈ range 4, fin d 2 r s * ((mult ip (dn d r)) ((C.K g d r) x)) ((C.K g (dn d 2) s) y) + P.s * ∑ r ∈ range 4, ∑ s ∈ range 4, ∑ l ∈ range 3, thr d 2 l r s * ((C.cpl b (dn d r) l) ((C.K g d r) x)) ((C.K g (dn d 2) s) y) = …
    simp [Phi, cpl_zero, Par.coef, thr, fin, sum4, sum3]; ring
  --> hk : 3 < 4
  --> ⊢ ((C.Phi (P.c • g + P.s • b) (C.term P g b + R) 3 d) x) y = ∑ r ∈ range 4, ∑ s ∈ range 4, ∑ l ∈ range 4, P.coef d 3 l r s * … ((C.K g (dn d (3 % 3)) s) y)
  · have : mult (C.term P g b + R) d x y = P.ε * mult (C.hp g g) d x y + 2 * P.σ * mult (C.hp b g) d x y
        + P.U * mult (C.dbl g) d x y + P.γ * mult (E := E) ip d x y + mult R d x y := by
      simp [mult_apply, term, sum_add_distrib, mul_sum]
    rw [Phi, if_pos rfl, this, C.K_num h.gg hd, C.hp_start h.gg h.bg hd, C.K_dbl h.gg, C.K_complete' h.gg d x y,
      C.K_complete h.gg h.comm hd]
    simp [Phi, cpl_zero, Par.coef, Par.en, sum4, sum3, dn]; ring

variable (C)
def ext (f : O) (ψ : ℕ → ℕ → ℕ → E) (b s i : ℕ) : ℕ → E := C.K f ((b - sh s) % 16) s (ψ (b - sh s) i)

lemma expand {m₁ m₂ : ℕ → ℕ} (h₁ : Sectors 1 A m₁) {k T : ℕ} (hk : k < 3) (f : O) (Ψ : ℕ → Form (ℕ → E))
    (Φ : ℕ → ℕ → Form (ℕ → E)) (κ : ℕ → ℕ → ℕ → ℕ → ℝ)
    (hΨ : ∀ d, 0 < d → ∀ x y, Ψ d x y = ∑ r ∈ range 4, ∑ s ∈ range 4, ∑ l ∈ range T,
      κ d l r s * Φ l (dn d r) (C.K f d r x) (C.K f (dn d k) s y))
    (hκ : ∀ d, ∀ l < T, ∀ r < 4, ∀ s < 4, sh k + sh s ≠ sh r + sh (l % 3) → κ d l r s = 0)
    (hΦ : ∀ l < T, ∀ d < 15, d = 0 ∨ (d + sh (l % 3)) % 16 = 0 → ∀ x y, Φ l d x y = 0)
    (M : ℕ → ℕ → ℕ → ℝ) (φ₁ φ₂ : ℕ → ℕ → ℕ → E) :
    ∑ a ∈ range A, pair (Ψ (a % 16)) (m₁ a) (m₂ (a + sh k)) (M a) (φ₁ a) (φ₂ (a + sh k)) =
    ∑ b ∈ range A, ∑ r ∈ range 4, ∑ s ∈ range 4, ∑ l ∈ range T, κ ((b - sh r) % 16) l r s *
      pair (Φ l (b % 16)) (size m₁ b r) (size m₂ (b + sh (l % 3)) s) (M (b - sh r))
        (C.ext f φ₁ b r) (C.ext f φ₂ (b + sh (l % 3)) s) := by
  trans ∑ a ∈ range A, ∑ r ∈ range 4, ∑ s ∈ range 4, ∑ l ∈ range T, κ (a % 16) l r s *
      pair (Φ l (dn (a % 16) r)) (m₁ a) (m₂ (a + sh k)) (M a)
        (fun i => C.K f (a % 16) r (φ₁ a i)) (fun j => C.K f ((a + sh k) % 16) s (φ₂ (a + sh k) j))
  --> ⊢ … = ∑ a ∈ range A, ∑ r ∈ range 4, ∑ s ∈ range 4, ∑ l ∈ range T, κ (a % 16) l r s * pair (Φ l (dn (a % 16) r)) (m₁ a) (m₂ (a + sh k)) (M a) (fun i => (C.K f (a % 16) r) (φ₁ a i)) fun j => (C.K f ((a + sh k) % 16) s) (φ₂ (a + sh k) j)
  · refine sum_range_congr fun a ha => ?_
    --> a : ℕ;  ha : a < A
    --> ⊢ pair (Ψ (a % 16)) (m₁ a) (m₂ (a + sh k)) (M a) (φ₁ a) (φ₂ (a + sh k)) = ∑ r ∈ range 4, ∑ s ∈ range 4, ∑ l ∈ range T, κ (a % 16) l r s * pair (Φ l (dn (a % 16) r)) (m₁ a) (m₂ (a + sh k)) (M a) (fun i => (C.K f (a % 16) r) (φ₁ a i)) fun j => (C.K f ((a + sh k) % 16) s) (φ₂ (a + sh k) j)
    by_cases h0 : m₁ a = 0
    --> h0 : m₁ a = 0
    · simp [h0]
    --> h0 : ¬m₁ a = 0
    have := h₁ a ha h0
    --> this : 0 < a % 16 ∧ a % 16 + 1 < 15 ∧ a + 16 * 1 < A
    rw [dn_mod (by omega) this.1 (by omega)]
    --> ⊢ … = ∑ r ∈ range 4, ∑ s ∈ range 4, ∑ l ∈ range T, κ (a % 16) l r s * pair (Φ l (dn (a % 16) r)) (m₁ a) (m₂ (a + sh k)) (M a) … fun j => (C.K f (dn (a % 16) k) s) (φ₂ (a + sh k) j)
    simp only [pair, hΨ _ this.1, mul_sum]
    rw [sum_swap22]; refine sum_congr rfl fun _ _ => sum_congr rfl fun _ _ => ?_
    --> x✝² : x✝³ ∈ range 4;  x✝ : x✝¹ ∈ range 4  ⊢ (long)
    rw [sum_swap21]; repeat refine sum_congr rfl fun _ _ => ?_
    --> x✝⁸ : x✝⁹ ∈ range 4;  x✝⁶ : x✝⁷ ∈ range 4;  x✝⁴ : x✝⁵ ∈ range T;  x✝² : x✝³ ∈ range (m₁ a)
    --> x✝ : x✝¹ ∈ range (m₂ (a + sh k))
    --> ⊢ M a x✝³ x✝¹ * (κ (a % 16) x✝⁵ x✝⁹ x✝⁷ * ((Φ x✝⁵ (dn (a % 16) x✝⁹)) ((C.K f (a % 16) x✝⁹) (φ₁ a x✝³))) ((C.K f (dn (a % 16) k) x✝⁷) (φ₂ (a + sh k) x✝¹))) = κ (a % 16) x✝⁵ x✝⁹ x✝⁷ * (M a x✝³ x✝¹ * ((Φ x✝⁵ (dn (a % 16) x✝⁹)) ((C.K f (a % 16) x✝⁹) (φ₁ a x✝³))) ((C.K f (dn (a % 16) k) x✝⁷) (φ₂ (a + sh k) x✝¹)))
    ring
  --> ⊢ (∑ a ∈ range A, ∑ r ∈ range 4, ∑ s ∈ range 4, ∑ l ∈ range T, κ (a % 16) l r s * pair (Φ l (dn (a % 16) r)) (m₁ a) (m₂ (a + sh k)) (M a) (fun i => (C.K f (a % 16) r) (φ₁ a i)) fun j => (C.K f ((a + sh k) % 16) s) (φ₂ (a + sh k) j)) = …
  rw [sum_comm, sum_comm (s := range A)]
  refine sum_range_congr fun r hr => ?_
  --> r : ℕ;  hr : r < 4
  --> ⊢ (∑ x ∈ range A, ∑ s ∈ range 4, ∑ l ∈ range T, κ (x % 16) l r s * pair (Φ l (dn (x % 16) r)) (m₁ x) (m₂ (x + sh k)) (M x) (fun i => (C.K f (x % 16) r) (φ₁ x i)) fun j => (C.K f ((x + sh k) % 16) s) (φ₂ (x + sh k) j)) = ∑ x ∈ range A, ∑ s ∈ range 4, ∑ l ∈ range T, κ ((x - sh r) % 16) l r s * pair (Φ l (x % 16)) (size m₁ x r) (size m₂ (x + sh (l % 3)) s) (M (x - sh r)) (C.ext f φ₁ x r) (C.ext f φ₂ (x + sh (l % 3)) s)
  rw [sum_shift (o := sh r)]
  swap
  --> ⊢ ∀ a < A, a = 0 ∨ A ≤ a + sh r → (∑ s ∈ range 4, ∑ l ∈ range T, κ (a % 16) l r s * pair (Φ l (dn (a % 16) r)) (m₁ a) (m₂ (a + sh k)) (M a) (fun i => (C.K f (a % 16) r) (φ₁ a i)) fun j => (C.K f ((a + sh k) % 16) s) (φ₂ (a + sh k) j)) = 0
  · intro a ha h
    --> a : ℕ;  ha : a < A;  h : a = 0 ∨ A ≤ a + sh r
    have : m₁ a = 0 := by by_contra h0; have := h₁ a ha h0; have := sh_le hr; /-> h0 : ¬m₁ a = 0;  this✝ : 0 < a % 16 ∧ a % 16 + 1 < 15 ∧ a + 16 * 1 < A;  this : sh r ≤ 16  ⊢ False -/ omega
    simp [this]
  --> ⊢ (∑ b ∈ range A, ∑ s ∈ range 4, ∑ l ∈ range T, κ ((b - sh r) % 16) l r s * pair (Φ l (dn ((b - sh r) % 16) r)) (m₁ (b - sh r)) (m₂ (b - sh r + sh k)) (M (b - sh r)) (fun i => (C.K f ((b - sh r) % 16) r) (φ₁ (b - sh r) i)) fun j => (C.K f ((b - sh r + sh k) % 16) s) (φ₂ (b - sh r + sh k) j)) = …
  refine sum_range_congr fun b hb => sum_range_congr fun s hs => sum_range_congr fun l hl => ?_
  --> b : ℕ;  hb : b < A;  s : ℕ;  hs : s < 4;  l : ℕ;  hl : l < T
  --> ⊢ (κ ((b - sh r) % 16) l r s * …) = κ ((b - sh r) % 16) l r s * pair (Φ l (b % 16)) (size m₁ b r) (size m₂ (b + sh (l % 3)) s) (M (b - sh r)) (C.ext f φ₁ b r) (C.ext f φ₂ (b + sh (l % 3)) s)
  by_cases h0 : m₁ (b - sh r) = 0
  --> h0 : m₁ (b - sh r) = 0
  · simp [h0, size]
  --> h0 : ¬m₁ (b - sh r) = 0
  by_cases e : sh k + sh s ≠ sh r + sh (l % 3)
  --> e : sh k + sh s ≠ sh r + sh (l % 3)
  · simp [hκ _ l hl r hr s hs e]
  --> e : ¬sh k + sh s ≠ sh r + sh (l % 3)
  have := h₁ _ (by omega) h0
  --> this : 0 < (b - sh r) % 16 ∧ (b - sh r) % 16 + 1 < 15 ∧ b - sh r + 16 * 1 < A
  have e1 : dn ((b - sh r) % 16) r = b % 16 := by rw [← dn_mod hr this.1 (by omega)]; congr 1; /-> ⊢ b - sh r + sh r = b -/ omega
  have e2 : b - sh r + sh k = b + sh (l % 3) - sh s := by omega
  rw [e1, e2]; congr 1
  --> ⊢ (pair (Φ l (b % 16)) (m₁ (b - sh r)) (m₂ (b + sh (l % 3) - sh s)) (M (b - sh r)) … fun j => (C.K f ((b + sh (l % 3) - sh s) % 16) s) (φ₂ (b + sh (l % 3) - sh s) j)) = …
  by_cases z : b % 16 = 0 ∨ (b + sh (l % 3)) % 16 = 0
  --> z : b % 16 = 0 ∨ (b + sh (l % 3)) % 16 = 0
  · have := dn_le ((b - sh r) % 16) r
    --> this : dn ((b - sh r) % 16) r ≤ (b - sh r) % 16 + 1
    simp [pair, hΦ l hl (b % 16) (by omega) (by omega)]
  --> z : ¬(b % 16 = 0 ∨ (b + sh (l % 3)) % 16 = 0)
  · rw [not_or] at z; rw [size, size, if_neg z.1, if_neg z.2]; /-> z : ¬b % 16 = 0 ∧ ¬(b + sh (l % 3)) % 16 = 0  ⊢ … = pair (Φ l (b % 16)) (m₁ (b - sh r)) (m₂ (b + sh (l % 3) - sh s)) (M (b - sh r)) (C.ext f φ₁ b r) (C.ext f φ₂ (b + sh (l % 3)) s) -/ rfl

lemma window {m₁ m₂ : ℕ → ℕ} (h₁ : Sectors 1 A m₁) {k : ℕ} (hk : k < 3) {f : O} (hf : ⟪f, f⟫ = 1)
    (M : ℕ → ℕ → ℕ → ℝ) (φ₁ φ₂ : ℕ → ℕ → ℕ → E) :
    ∑ a ∈ range A, pair (C.cpl f (a % 16) k) (m₁ a) (m₂ (a + sh k)) (M a) (φ₁ a) (φ₂ (a + sh k)) =
    ∑ J ∈ range A, ∑ u ∈ range 4, ∑ v ∈ range 4, fin ((J - sh u) % 16) k u v *
      pair (mult ip (J % 16)) (size m₁ J u) (size m₂ J v) (M (J - sh u)) (C.ext f φ₁ J u) (C.ext f φ₂ J v) := by
  rw [C.expand h₁ (T := 1) hk f (C.cpl f · k) (fun _ d => mult ip d) (fun d _ => fin d k)]
  --> ⊢ ∑ b ∈ range A, ∑ r ∈ range 4, ∑ s ∈ range 4, ∑ l ∈ range 1, fin ((b - sh r) % 16) k r s * pair (mult ip (b % 16)) (size m₁ b r) (size m₂ (b + sh (l % 3)) s) (M (b - sh r)) (C.ext f φ₁ b r) (C.ext f φ₂ (b + sh (l % 3)) s) = …
  · simp
  --> ⊢ ∀ (d : ℕ), 0 < d → ∀ (x y : ℕ → E), ((C.cpl f d k) x) y = ∑ r ∈ range 4, ∑ s ∈ range 4, ∑ l ∈ range 1, fin d k r s * ((mult ip (dn d r)) ((C.K f d r) x)) ((C.K f (dn d k) s) y)
  · intro d hd x y; /-> d : ℕ;  hd : 0 < d;  x y : ℕ → E -/ simpa using C.cpl_fin hf hd hk x y
  --> ⊢ ∀ (d l : ℕ), l < 1 → ∀ r < 4, ∀ s < 4, sh k + sh s ≠ sh r + sh (l % 3) → fin d k r s = 0
  · intro d l hl r hr s hs h; interval_cases l; /-> d l r : ℕ;  hr : r < 4;  s : ℕ;  hs : s < 4;  hl : 0 < 1;  h : sh k + sh s ≠ sh r + sh (0 % 3) -/ exact fin_sh hk hr hs h
  --> ⊢ ∀ l < 1, ∀ d < 15, d = 0 ∨ (d + sh (l % 3)) % 16 = 0 → ∀ (x y : ℕ → E), ((mult ip d) x) y = 0
  · intro l hl d hd h x y; interval_cases l
    --> l d : ℕ;  hd : d < 15;  x y : ℕ → E;  hl : 0 < 1;  h : d = 0 ∨ (d + sh (0 % 3)) % 16 = 0
    obtain rfl : d = 0 := by simp at h; /-> h : d = 0 ∨ d % 16 = 0 -/ omega
    --> ⊢ ((mult ip 0) x) y = 0
    simp [mult_apply]

def Qop (A : ℕ) (m : ℕ → ℕ) (M : ℕ → ℕ → ℕ → ℝ) (f : O) (R : Form E) (ψ : ℕ → ℕ → ℕ → E) (k : ℕ) : ℝ :=
  ∑ a ∈ range A, pair (C.Phi f R k (a % 16)) (m a) (m (a + sh (k % 3))) (M a) (ψ a) (ψ (a + sh (k % 3)))
def Qx (A : ℕ) (m : ℕ → ℕ) (X : ℕ → ℕ → ℕ → ℕ → ℕ → ℝ) (f : O) (ψ : ℕ → ℕ → ℕ → E) : ℝ :=
  ∑ b ∈ range A, ∑ r ∈ range 4, ∑ s ∈ range 4,
    pair (mult ip (b % 16)) (size m b r) (size m b s) (X b r s) (C.ext f ψ b r) (C.ext f ψ b s)

variable {C} {m m' : ℕ → ℕ}
lemma Site.enlarge (h : C.Site P g b R) (hm : Sectors 2 A m) {k} (hk : k < 4) (M ψ) :
    C.Qop A m M (P.c • g + P.s • b) (C.term P g b + R) ψ k =
    ∑ l ∈ range 4, ∑ a ∈ range A, ∑ r ∈ range 4, ∑ s ∈ range 4,
      pair (C.Phi b R l (a % 16)) (size m a r) (size m (a + sh (l % 3)) s)
        (fun i j => P.coef ((a - sh r) % 16) k l r s * M (a - sh r) i j)
        (C.ext g ψ a r) (C.ext g ψ (a + sh (l % 3)) s) := by
  rw [Qop, C.expand hm.weak (T := 4) (Nat.mod_lt _ (by simp)) g _ (C.Phi b R) (P.coef · k)
    (fun d hd => h.mpo hk hd) (fun d l hl r hr s hs => coef_sh P hk hl hr hs) (fun l hl d hd => C.Phi_zero b R hl hd)]
  --> ⊢ ∑ b_1 ∈ range A, ∑ r ∈ range 4, ∑ s ∈ range 4, ∑ l ∈ range 4, P.coef ((b_1 - sh r) % 16) k l r s * pair (C.Phi b R l (b_1 % 16)) (size m b_1 r) (size m (b_1 + sh (l % 3)) s) (M (b_1 - sh r)) (C.ext g ψ b_1 r) (C.ext g ψ (b_1 + sh (l % 3)) s) = …
  rw [sum_comm (s := range 4)]; refine sum_congr rfl fun _ _ => ?_
  --> x✝ : x✝¹ ∈ range A  ⊢ (long)
  rw [sum_swap21]; simp only [pair_mul]

variable (C) in
def ext2 (g b : O) (ψ : ℕ → ℕ → ℕ → E) (J p : ℕ) : ℕ → ℕ → E := C.ext b (C.ext g ψ · (p % 4)) J (p / 4)

lemma Site.rotate (h : C.Site P g b R) (hm : Sectors 2 A m) (X ψ) :
    C.Qx A m X (P.c • g + P.s • b) ψ = ∑ J ∈ range A, ∑ p ∈ range 16, ∑ q ∈ range 16,
      pair (mult ip (J % 16)) (sz2 m J p) (sz2 m J q)
        (fun i j => ∑ u ∈ range 4, ∑ r ∈ range 4, ∑ s ∈ range 4, P.gt J p r u * P.gt J q s u * X (J - sh u) r s i j)
        (C.ext2 g b ψ J p) (C.ext2 g b ψ J q) := by
  have gb : ⟪g, b⟫ = 0 := by rw [real_inner_comm, h.bg]
  set f := P.c • g + P.s • b
  --> ⊢ C.Qx A m X f ψ = …
  set e := (-P.s) • g + P.c • b
  have he : ⟪e, e⟫ = 1 := by
    simp only [e, inner_add_left, inner_add_right, real_inner_smul_left, real_inner_smul_right, h.gg, h.bb, h.bg, gb]
    --> ⊢ -P.s * (-P.s * 1) + -P.s * (P.c * 0) + (P.c * (-P.s * 0) + P.c * (P.c * 1)) = 1
    linarith [h.cs]
  trans ∑ J ∈ range A, ∑ u ∈ range 4, ∑ r ∈ range 4, ∑ s ∈ range 4, pair (mult ip (J % 16))
    (size (size m · r) J u) (size (size m · s) J u) (X (J - sh u) r s)
    (C.ext e (C.ext f ψ · r) J u) (C.ext e (C.ext f ψ · s) J u)
  --> ⊢ C.Qx A m X f ψ = ∑ J ∈ range A, ∑ u ∈ range 4, ∑ r ∈ range 4, ∑ s ∈ range 4, pair (mult ip (J % 16)) (size (fun x => size m x r) J u) (size (fun x => size m x s) J u) (X (J - sh u) r s) (C.ext e (fun x => C.ext f ψ x r) J u) (C.ext e (fun x => C.ext f ψ x s) J u)
  · rw [Qx, ← sum_swap21, sum_swap22 (range A)]
    --> ⊢ ∑ i ∈ range 4, ∑ j ∈ range 4, ∑ k ∈ range A, pair (mult ip (k % 16)) (size m k i) (size m k j) (X k i j) (C.ext f ψ k i) (C.ext f ψ k j) = ∑ k ∈ range 4, ∑ l ∈ range 4, ∑ i ∈ range A, ∑ j ∈ range 4, pair (mult ip (i % 16)) (size (fun x => size m x k) i j) (size (fun x => size m x l) i j) (X (i - sh j) k l) (C.ext e (fun x => C.ext f ψ x k) i j) (C.ext e (fun x => C.ext f ψ x l) i j)
    refine sum_range_congr fun r hr => sum_range_congr fun s hs => ?_
    --> r : ℕ;  hr : r < 4;  s : ℕ;  hs : s < 4
    --> ⊢ ∑ k ∈ range A, pair (mult ip (k % 16)) (size m k r) (size m k s) (X k r s) (C.ext f ψ k r) (C.ext f ψ k s) = ∑ i ∈ range A, ∑ j ∈ range 4, pair (mult ip (i % 16)) (size (fun x => size m x r) i j) (size (fun x => size m x s) i j) (X (i - sh j) r s) (C.ext e (fun x => C.ext f ψ x r) i j) (C.ext e (fun x => C.ext f ψ x s) i j)
    refine (C.window (m₂ := (size m · s)) (hm.size hr) (k := 0) (by simp) he (X · r s) (C.ext f ψ · r) (C.ext f ψ · s)).trans ?_
    --> ⊢ ∑ J ∈ range A, ∑ u ∈ range 4, ∑ v ∈ range 4, fin ((J - sh u) % 16) 0 u v * pair (mult ip (J % 16)) (size (fun x => size m x r) J u) (size (fun x => size m x s) J v) (X (J - sh u) r s) (C.ext e (fun x => C.ext f ψ x r) J u) (C.ext e (fun x => C.ext f ψ x s) J v) = …
    refine sum_congr rfl fun J _ => sum_range_congr fun u hu => ?_
    --> J : ℕ;  x✝ : J ∈ range A;  u : ℕ;  hu : u < 4
    --> ⊢ … = pair (mult ip (J % 16)) (size (fun x => size m x r) J u) (size (fun x => size m x s) J u) (X (J - sh u) r s) (C.ext e (fun x => C.ext f ψ x r) J u) (C.ext e (fun x => C.ext f ψ x s) J u)
    simp [fin, hu]
  --> ⊢ ∑ J ∈ range A, ∑ u ∈ range 4, ∑ r ∈ range 4, ∑ s ∈ range 4, pair (mult ip (J % 16)) (size (fun x => size m x r) J u) (size (fun x => size m x s) J u) (X (J - sh u) r s) (C.ext e (fun x => C.ext f ψ x r) J u) (C.ext e (fun x => C.ext f ψ x s) J u) = …
  refine sum_range_congr fun J hJ => ?_
  --> J : ℕ;  hJ : J < A  ⊢ (long)
  simp only [pair_msum, pair_mul]
  --> ⊢ … = ∑ x ∈ range 16, ∑ x_1 ∈ range 16, ∑ x_2 ∈ range 4, ∑ x_3 ∈ range 4, ∑ x_4 ∈ range 4, P.gt J x x_3 x_2 * P.gt J x_1 x_4 x_2 * pair (mult ip (J % 16)) (sz2 m J x) (sz2 m J x_1) (X (J - sh x_2) x_3 x_4) (C.ext2 g b ψ J x) (C.ext2 g b ψ J x_1)
  rw [sum_swap22 (range 16)]; refine sum_range_congr fun u hu => sum_range_congr fun r hr => ?_
  --> u : ℕ;  hu : u < 4;  r : ℕ;  hr : r < 4
  --> ⊢ … = ∑ i ∈ range 16, ∑ j ∈ range 16, ∑ x ∈ range 4, P.gt J i r u * P.gt J j x u * pair (mult ip (J % 16)) (sz2 m J i) (sz2 m J j) (X (J - sh u) r x) (C.ext2 g b ψ J i) (C.ext2 g b ψ J j)
  rw [sum_swap21]; refine sum_range_congr fun s hs => ?_
  --> s : ℕ;  hs : s < 4
  --> ⊢ … = ∑ i ∈ range 16, ∑ j ∈ range 16, P.gt J i r u * P.gt J j s u * pair (mult ip (J % 16)) (sz2 m J i) (sz2 m J j) (X (J - sh u) r s) (C.ext2 g b ψ J i) (C.ext2 g b ψ J j)
  have key r (hr : r < 4) i (hi : i < size (size m · r) J u) : ∀ μ < J % 16,
      C.ext e (C.ext f ψ · r) J u i μ = (∑ p ∈ range 16, P.gt J p r u • C.ext2 g b ψ J p i) μ := by
    intro μ hμ
    --> μ : ℕ;  hμ : μ < J % 16
    simp only [size] at hi; split_ifs at hi with z1 z2 <;> try omega
    --> z1 : ¬J % 16 = 0;  z2 : ¬(J - sh u) % 16 = 0;  hi : i < m (J - sh u - sh r)
    have s1 := hm (J - sh u - sh r) (by omega) (by omega)
    --> s1 : 0 < (J - sh u - sh r) % 16 ∧ (J - sh u - sh r) % 16 + 2 < 15 ∧ J - sh u - sh r + 16 * 2 < A
    have d1 t (ht : t < 4) := dn_mod (a := J - sh u - sh r) ht s1.1 (by omega)
    --> d1 : ∀ t < 4, (J - sh u - sh r + sh t) % 16 = dn ((J - sh u - sh r) % 16) t
    have d2 : (J - sh u) % 16 = dn ((J - sh u - sh r) % 16) r := by rw [← d1 r hr]; congr 1; /-> ⊢ J - sh u = J - sh u - sh r + sh r -/ omega
    have d3 : J % 16 = dn ((J - sh u) % 16) u := by
      have := dn_le ((J - sh u - sh r) % 16) r
      --> this : dn ((J - sh u - sh r) % 16) r ≤ (J - sh u - sh r) % 16 + 1
      rw [← dn_mod hu (by omega) (by omega)]; congr 1; /-> ⊢ J = J - sh u + sh u -/ omega
    simp only [Finset.sum_apply, Pi.smul_apply, Par.gt, ext2, ext, par2]
    --> ⊢ (C.K e ((J - sh u) % 16) u) ((C.K f ((J - sh u - sh r) % 16) r) (ψ (J - sh u - sh r) i)) μ = ∑ x ∈ range 16, gate P.c P.s ((J - sh (x / 4) - sh (x % 4)) % 16) (x % 4) (x / 4) r u • (C.K b ((J - sh (x / 4)) % 16) (x / 4)) ((C.K g ((J - sh (x / 4) - sh (x % 4)) % 16) (x % 4)) (ψ (J - sh (x / 4) - sh (x % 4)) i)) μ
    rw [d3, d2] at hμ
    --> hμ : μ < dn (dn ((J - sh u - sh r) % 16) r) u
    rw [d2, C.K_gate h.gg h.bb gb h.cs s1.1 hr hu _ μ hμ, ← sum16]
    --> ⊢ ∑ p ∈ range 16, gate P.c P.s ((J - sh u - sh r) % 16) (p % 4) (p / 4) r u • (C.K b (dn ((J - sh u - sh r) % 16) (p % 4)) (p / 4)) ((C.K g ((J - sh u - sh r) % 16) (p % 4)) (ψ (J - sh u - sh r) i)) μ = …
    refine sum_range_congr fun p hp => ?_
    --> p : ℕ;  hp : p < 16
    --> ⊢ … = gate P.c P.s ((J - sh (p / 4) - sh (p % 4)) % 16) (p % 4) (p / 4) r u • (C.K b ((J - sh (p / 4)) % 16) (p / 4)) ((C.K g ((J - sh (p / 4) - sh (p % 4)) % 16) (p % 4)) (ψ (J - sh (p / 4) - sh (p % 4)) i)) μ
    by_cases z : sh (p % 4) + sh (p / 4) ≠ sh r + sh u
    --> z : sh (p % 4) + sh (p / 4) ≠ sh r + sh u
    · simp [gate_sh z]
    --> z : ¬sh (p % 4) + sh (p / 4) ≠ sh r + sh u
    rw [← d1 _ (Nat.mod_lt _ (by simp)), show J - sh (p / 4) - sh (p % 4) = J - sh u - sh r by omega,
      show J - sh u - sh r + sh (p % 4) = J - sh (p / 4) by omega]
  trans ∑ p ∈ range 16, ∑ q ∈ range 16, P.gt J p r u * P.gt J q s u * pair (mult ip (J % 16))
    (size (size m · r) J u) (size (size m · s) J u) (X (J - sh u) r s) (C.ext2 g b ψ J p) (C.ext2 g b ψ J q)
  --> ⊢ … = ∑ p ∈ range 16, ∑ q ∈ range 16, P.gt J p r u * P.gt J q s u * pair (mult ip (J % 16)) (size (fun x => size m x r) J u) (size (fun x => size m x s) J u) (X (J - sh u) r s) (C.ext2 g b ψ J p) (C.ext2 g b ψ J q)
  · simp only [pair, mul_sum]; rw [sum_swap22 (range 16)]
    refine sum_range_congr fun i hi => sum_range_congr fun j hj => ?_
    --> i : ℕ;  hi : i < size (fun x => size m x r) J u;  j : ℕ;  hj : j < size (fun x => size m x s) J u
    --> ⊢ X (J - sh u) r s i j * ((mult ip (J % 16)) (C.ext e (fun x => C.ext f ψ x r) J u i)) (C.ext e (fun x => C.ext f ψ x s) J u j) = ∑ i_1 ∈ range 16, ∑ j_1 ∈ range 16, P.gt J i_1 r u * P.gt J j_1 s u * (X (J - sh u) r s i j * ((mult ip (J % 16)) (C.ext2 g b ψ J i_1 i)) (C.ext2 g b ψ J j_1 j))
    rw [mult_congr _ (key r hr i hi) (key s hs j hj), form_sum]; simp only [mul_sum]
    --> ⊢ ∑ x ∈ range 16, ∑ i_1 ∈ range 16, X (J - sh u) r s i j * (P.gt J x r u * P.gt J i_1 s u * ((mult ip (J % 16)) (C.ext2 g b ψ J x i)) (C.ext2 g b ψ J i_1 j)) = …
    exact sum_congr rfl fun _ _ => sum_congr rfl fun _ _ => by ring
  --> ⊢ ∑ p ∈ range 16, ∑ q ∈ range 16, P.gt J p r u * P.gt J q s u * pair (mult ip (J % 16)) (size (fun x => size m x r) J u) (size (fun x => size m x s) J u) (X (J - sh u) r s) (C.ext2 g b ψ J p) (C.ext2 g b ψ J q) = …
  refine sum_range_congr fun p hp => sum_range_congr fun q hq => ?_
  --> p : ℕ;  hp : p < 16;  q : ℕ;  hq : q < 16
  --> ⊢ … = P.gt J p r u * P.gt J q s u * pair (mult ip (J % 16)) (sz2 m J p) (sz2 m J q) (X (J - sh u) r s) (C.ext2 g b ψ J p) (C.ext2 g b ψ J q)
  by_cases z1 : P.gt J p r u = 0
  --> z1 : P.gt J p r u = 0
  · simp [z1]
  --> z1 : ¬P.gt J p r u = 0
  by_cases z2 : P.gt J q s u = 0
  --> z2 : P.gt J q s u = 0
  · simp [z2]
  --> z2 : ¬P.gt J q s u = 0
  rw [sz2, sz2, gate_size hm hJ (by omega) (by omega) hr hu z1, gate_size hm hJ (by omega) (by omega) hs hu z2]

lemma Site.rest (h : C.Site P g b R) (hm : Sectors 2 A m) (G ψ) :
    C.Qop A m G (P.c • g + P.s • b) (C.term P g b + R) ψ 3 =
    ∑ J ∈ range A, ∑ p ∈ range 16, ∑ q ∈ range 16, pair (mult ip (J % 16)) (sz2 m J p) (sz2 m J q)
        (fun i j => P.loc J p q * G (par2 J p) i j) (C.ext2 g b ψ J p) (C.ext2 g b ψ J q) +
    ∑ a ∈ range A, ∑ r ∈ range 4, ∑ s ∈ range 4, pair (mult R (a % 16)) (size m a r) (size m a s)
        (fun i j => (if r = s then 1 else 0) * G (a - sh r) i j) (C.ext g ψ a r) (C.ext g ψ a s) := by
  rw [h.enlarge hm (by simp), sum_range_succ]; refine congrArg₂ _ ?_ ?_
  swap
  --> ⊢ ∑ a ∈ range A, ∑ r ∈ range 4, ∑ s ∈ range 4, pair (C.Phi b R 3 (a % 16)) (size m a r) (size m (a + sh (3 % 3)) s) (fun i j => P.coef ((a - sh r) % 16) 3 3 r s * G (a - sh r) i j) (C.ext g ψ a r) (C.ext g ψ (a + sh (3 % 3)) s) = …
  · simp [Phi, Par.coef]
  --> ⊢ ∑ x ∈ range 3, ∑ a ∈ range A, ∑ r ∈ range 4, ∑ s ∈ range 4, pair (C.Phi b R x (a % 16)) (size m a r) (size m (a + sh (x % 3)) s) (fun i j => P.coef ((a - sh r) % 16) 3 x r s * G (a - sh r) i j) (C.ext g ψ a r) (C.ext g ψ (a + sh (x % 3)) s) = …
  simp only [Par.loc, sum_mul, pair_msum]
  --> ⊢ … = ∑ x ∈ range A, ∑ x_1 ∈ range 16, ∑ x_2 ∈ range 16, ∑ t ∈ range 3, pair (mult ip (x % 16)) (sz2 m x x_1) (sz2 m x x_2) (fun i j => P.coef (par2 x x_1 % 16) 3 t (x_1 % 4) (x_2 % 4) * fin ((x - sh (x_1 / 4)) % 16) t (x_1 / 4) (x_2 / 4) * G (par2 x x_1) i j) (C.ext2 g b ψ x x_1) (C.ext2 g b ψ x x_2)
  simp only [sum_swap21 (range 16) (range 16)]
  --> ⊢ … = ∑ x ∈ range A, ∑ k ∈ range 3, ∑ i ∈ range 16, ∑ j ∈ range 16, pair (mult ip (x % 16)) (sz2 m x i) (sz2 m x j) (fun i_1 j_1 => P.coef (par2 x i % 16) 3 k (i % 4) (j % 4) * fin ((x - sh (i / 4)) % 16) k (i / 4) (j / 4) * G (par2 x i) i_1 j_1) (C.ext2 g b ψ x i) (C.ext2 g b ψ x j)
  rw [sum_comm (s := range A)]
  --> ⊢ … = ∑ y ∈ range 3, ∑ x ∈ range A, ∑ i ∈ range 16, ∑ j ∈ range 16, pair (mult ip (x % 16)) (sz2 m x i) (sz2 m x j) (fun i_1 j_1 => P.coef (par2 x i % 16) 3 y (i % 4) (j % 4) * fin ((x - sh (i / 4)) % 16) y (i / 4) (j / 4) * G (par2 x i) i_1 j_1) (C.ext2 g b ψ x i) (C.ext2 g b ψ x j)
  refine sum_range_congr fun l hl => ?_
  --> l : ℕ;  hl : l < 3  ⊢ (long)
  rw [← sum_swap21]
  simp only [Phi, if_neg hl.ne, Nat.mod_eq_of_lt hl]
  rw [sum_range_congr fun r hr => sum_congr rfl fun s _ => C.window (m₂ := (size m · s)) (hm.size hr) hl h.bb
    (fun a i j => P.coef ((a - sh r) % 16) 3 l r s * G (a - sh r) i j) (C.ext g ψ · r) (C.ext g ψ · s), sum_swap21]
  refine sum_congr rfl fun J _ => ?_
  --> J : ℕ;  x✝ : J ∈ range A  ⊢ (long)
  rw [sum_swap21, ← sum16]; refine sum_congr rfl fun p _ => ?_
  --> p : ℕ;  x✝ : p ∈ range 16  ⊢ (long)
  rw [sum_comm, ← sum16]; refine sum_congr rfl fun q _ => ?_
  --> q : ℕ;  x✝ : q ∈ range 16  ⊢ (long)
  simp only [pair_mul, sz2, ext2, par2]; ring

theorem Site.lower (h : C.Site P g b R) (hm : Sectors 2 A m) {G G' X X' W}
    (hG : ∀ a i j, G a i j = G a j i) (hG' : ∀ a i j, G' a i j = G' a j i)
    (H : LowerStep A P m m' G G' X X' W) (ψ) : ∃ ψ',
    C.Qx A m' X' b ψ' + C.Qop A m' G' b R ψ' 3 ≤
      C.Qx A m X (P.c • g + P.s • b) ψ + C.Qop A m G (P.c • g + P.s • b) (C.term P g b + R) ψ 3 := by
  set ψ' : ℕ → ℕ → ℕ → E := fun a k => ∑ r ∈ range 4, ∑ i ∈ range (size m a r), W a r i k • C.ext g ψ a r i
  refine ⟨ψ', ?_⟩
  --> ⊢ C.Qx A m' X' b ψ' + C.Qop A m' G' b R ψ' 3 ≤ C.Qx A m X (P.c • g + P.s • b) ψ + C.Qop A m G (P.c • g + P.s • b) (C.term P g b + R) ψ 3
  rw [h.rotate hm, h.rest hm, ← add_assoc, ← sum_add_distrib]
  refine add_le_add (sum_le_sum fun J hJ => ?_) (sum_le_sum fun a ha => ?_)
  --> J : ℕ;  hJ : J ∈ range A  ⊢ (long)
  · have := (H.2 J (mem_range.1 hJ)).nonneg (mult ip (J % 16)) (.inr (mult_symm _))
      (mult_nonneg (fun _ => real_inner_self_nonneg) _) (C.ext2 g b ψ J)
    --> this : 0 ≤ ∑ t ∈ range 16, ∑ u ∈ range 16, pair (mult ip (J % 16)) (sz2 m J t) (sz2 m J u) (fun i j => ∑ u_1 ∈ range 4, ∑ r ∈ range 4, ∑ s ∈ range 4, P.gt J t r u_1 * P.gt J u s u_1 * X (J - sh u_1) r s i j + P.loc J t u * G (par2 J t) i j - cong (size m' J (t / 4)) (size m' J (u / 4)) (W (J - sh (t / 4)) (t % 4)) (X' J (t / 4) (u / 4)) (W (J - sh (u / 4)) (u % 4)) i j) (C.ext2 g b ψ J t) (C.ext2 g b ψ J u)
    --> ⊢ (long)
    simp only [pair_sub, pair_add, sum_sub_distrib, sum_add_distrib, sub_nonneg] at this
    refine le_of_eq_of_le ?_ this
    --> ⊢ ∑ r ∈ range 4, ∑ s ∈ range 4, pair (mult ip (J % 16)) (size m' J r) (size m' J s) (X' J r s) (C.ext b ψ' J r) (C.ext b ψ' J s) = ∑ x ∈ range 16, ∑ x_1 ∈ range 16, pair (mult ip (J % 16)) (sz2 m J x) (sz2 m J x_1) (cong (size m' J (x / 4)) (size m' J (x_1 / 4)) (W (J - sh (x / 4)) (x % 4)) (X' J (x / 4) (x_1 / 4)) (W (J - sh (x_1 / 4)) (x_1 % 4))) (C.ext2 g b ψ J x) (C.ext2 g b ψ J x_1)
    by_cases z : J % 16 = 0
    --> z : J % 16 = 0
    · simp [size, sz2, z]
    --> z : ¬J % 16 = 0
    have e u : C.ext b ψ' J u = fun k => ∑ r ∈ range 4, ∑ i ∈ range (size (size m · r) J u),
        W (J - sh u) r i k • C.ext b (C.ext g ψ · r) J u i := by
      funext k; rw [ext]; simp only [ψ', map_sum, map_smul, size, if_neg z]; /-> k : ℕ  ⊢ ∑ x ∈ range 4, ∑ x_1 ∈ range (if (J - sh u) % 16 = 0 then 0 else m (J - sh u - sh x)), W (J - sh u) x x_1 k • (C.K b ((J - sh u) % 16) u) (C.ext g ψ (J - sh u) x x_1) = ∑ x ∈ range 4, ∑ x_1 ∈ range (if (J - sh u) % 16 = 0 then 0 else m (J - sh u - sh x)), W (J - sh u) x x_1 k • C.ext b (fun x_2 => C.ext g ψ x_2 x) J u x_1 -/ rfl
    simp only [e, pair_sum]
    --> ⊢ (∑ x ∈ range 4, ∑ x_1 ∈ range 4, ∑ x_2 ∈ range 4, ∑ x_3 ∈ range 4, ∑ t ∈ range (size (fun x => size m x x_2) J x), ∑ t' ∈ range (size (fun x => size m x x_3) J x_1), pair (mult ip (J % 16)) (size m' J x) (size m' J x_1) (X' J x x_1) (fun k => W (J - sh x) x_2 t k • C.ext b (fun x => C.ext g ψ x x_2) J x t) fun k => W (J - sh x_1) x_3 t' k • C.ext b (fun x => C.ext g ψ x x_3) J x_1 t') = …
    rw [sum_congr rfl fun _ _ => sum_comm, ← sum16]; refine sum_congr rfl fun p _ => ?_
    --> p : ℕ;  x✝ : p ∈ range 16  ⊢ (long)
    rw [← sum16]; refine sum_congr rfl fun q _ => ?_
    --> q : ℕ;  x✝ : q ∈ range 16  ⊢ (long)
    rw [pair_cong, pair_sum]; rfl
  --> a : ℕ;  ha : a ∈ range A
  --> ⊢ pair (C.Phi b R 3 (a % 16)) (m' a) (m' (a + sh (3 % 3))) (G' a) (ψ' a) (ψ' (a + sh (3 % 3))) ≤ ∑ r ∈ range 4, ∑ s ∈ range 4, pair (mult R (a % 16)) (size m a r) (size m a s) (fun i j => (if r = s then 1 else 0) * G (a - sh r) i j) (C.ext g ψ a r) (C.ext g ψ a s)
  · have := (H.1 a (mem_range.1 ha)).nonneg (mult R (a % 16)) (.inl fun r s i j => by
      --> r s i j : ℕ
      --> ⊢ … - cong (m' a) (m' a) (W a r) (G' a) (W a s) i j = (if s = r then 1 else 0) * G (a - sh s) j i - cong (m' a) (m' a) (W a s) (G' a) (W a r) j i
      rw [cong_symm _ _ _ _ (hG' a)]; by_cases e : r = s <;> simp [e, eq_comm, hG _ i j]) (mult_nonneg h.pos _) (C.ext g ψ a)
    --> this : 0 ≤ ∑ t ∈ range 4, ∑ u ∈ range 4, pair (mult R (a % 16)) (size m a t) (size m a u) (fun i j => (if t = u then 1 else 0) * G (a - sh t) i j - cong (m' a) (m' a) (W a t) (G' a) (W a u) i j) (C.ext g ψ a t) (C.ext g ψ a u)
    simp only [pair_sub, sum_sub_distrib, sub_nonneg] at this
    --> this : ∑ x ∈ range 4, ∑ x_1 ∈ range 4, pair (mult R (a % 16)) (size m a x) (size m a x_1) (cong (m' a) (m' a) (W a x) (G' a) (W a x_1)) (C.ext g ψ a x) (C.ext g ψ a x_1) ≤ ∑ x ∈ range 4, ∑ x_1 ∈ range 4, pair (mult R (a % 16)) (size m a x) (size m a x_1) (fun i j => (if x = x_1 then 1 else 0) * G (a - sh x) i j) (C.ext g ψ a x) (C.ext g ψ a x_1)
    refine le_of_eq_of_le ?_ this
    --> ⊢ … = ∑ x ∈ range 4, ∑ x_1 ∈ range 4, pair (mult R (a % 16)) (size m a x) (size m a x_1) (cong (m' a) (m' a) (W a x) (G' a) (W a x_1)) (C.ext g ψ a x) (C.ext g ψ a x_1)
    simp only [pair_cong, ← pair_sum]; /-> ⊢ … = pair (mult R (a % 16)) (m' a) (m' a) (G' a) (fun k => ∑ t ∈ range 4, ∑ i ∈ range (size m a t), W a t i k • C.ext g ψ a t i) fun k => ∑ t ∈ range 4, ∑ i ∈ range (size m a t), W a t i k • C.ext g ψ a t i -/ rfl

lemma image_symm {Op V : ℕ → ℕ → ℕ → ℕ → ℝ} (hG : ∀ a i j, Op a 3 i j = Op a 3 j i) (a i j) :
    P.image m Op V a 3 i j = P.image m Op V a 3 j i := by
  simp only [Par.image]; rw [sum_comm]
  --> ⊢ ∑ y ∈ range 4, ∑ x ∈ range 4, cong (size m a x) (size m (a + sh (3 % 3)) y) (V a x) (P.big Op a 3 x y) (V (a + sh (3 % 3)) y) i j = ∑ r ∈ range 4, ∑ s ∈ range 4, cong (size m a r) (size m (a + sh (3 % 3)) s) (V a r) (P.big Op a 3 r s) (V (a + sh (3 % 3)) s) j i
  refine sum_congr rfl fun r _ => sum_congr rfl fun s _ => cong_symm _ _ _ _ (fun i j => ?_) _ _
  --> r : ℕ;  x✝¹ : r ∈ range 4;  s : ℕ;  x✝ : s ∈ range 4  ⊢ P.big Op a 3 s r i j = P.big Op a 3 r s j i
  by_cases e : r = s <;> simp [Par.big, Par.coef, sum4, e, eq_comm, hG _ i j]

theorem Site.upper (h : C.Site P g b R) (hm : Sectors 2 A m) (hm' : Sectors 2 A m') {Op Op' V}
    (hG : ∀ a i j, Op a 3 i j = Op a 3 j i) (hG' : ∀ a i j, Op' a 3 i j = Op' a 3 j i)
    (H : UpperStep A P m m' Op Op' V) (S : Submodule ℝ E) (hS : ∀ σ, ∀ x ∈ S, C.d σ g x ∈ S)
    (ψ' : ℕ → ℕ → ℕ → E) (h1 : ∀ a k μ, ψ' a k μ ∈ S) (h2 : ∀ a k μ σ, C.c σ g (ψ' a k μ) = 0) :
    ∃ ψ : ℕ → ℕ → ℕ → E, (∀ a k μ, ψ a k μ ∈ S) ∧
      ∑ k ∈ range 4, C.Qop A m (Op · k) (P.c • g + P.s • b) (C.term P g b + R) ψ k ≤
      ∑ k ∈ range 4, C.Qop A m' (Op' · k) b R ψ' k := by
  have ex a i : ∃ x : ℕ → E, (∀ μ, x μ ∈ S) ∧ (0 < a % 16 → ∀ s < 4, ∀ μ < dn (a % 16) s,
      C.K g (a % 16) s x μ = (∑ k ∈ range (m' (a + sh s)), V (a + sh s) s k i • ψ' (a + sh s) k) μ) := by
    by_cases z : 0 < a % 16
    --> z : 0 < a % 16
    · obtain ⟨x, hx, hx'⟩ := C.K_onto h.gg z S hS (fun s => ∑ k ∈ range (m' (a + sh s)), V (a + sh s) s k i • ψ' (a + sh s) k)
        (fun s μ => by simpa using S.sum_mem fun k _ => S.smul_mem _ (h1 ..)) (by simp [h2])
      --> x : ℕ → E;  hx : ∀ (μ : ℕ), x μ ∈ S
      --> hx' : ∀ s < 4, ∀ μ < dn (a % 16) s, (C.K g (a % 16) s) x μ = (∑ k ∈ range (m' (a + sh s)), V (a + sh s) s k i • ψ' (a + sh s) k) μ
      exact ⟨x, hx, fun _ => hx'⟩
    --> z : ¬0 < a % 16
    · exact ⟨0, by simp, fun h => absurd h z⟩
  choose ψ hψ hK using ex
  --> ψ : ℕ → ℕ → ℕ → E;  hψ : ∀ (a i μ : ℕ), ψ a i μ ∈ S
  --> hK : ∀ (a i : ℕ), 0 < a % 16 → ∀ s < 4, ∀ μ < dn (a % 16) s, (C.K g (a % 16) s) (ψ a i) μ = (∑ k ∈ range (m' (a + sh s)), V (a + sh s) s k i • ψ' (a + sh s) k) μ
  refine ⟨ψ, hψ, ?_⟩
  --> ⊢ ∑ k ∈ range 4, C.Qop A m (fun x => Op x k) (P.c • g + P.s • b) (C.term P g b + R) ψ k ≤ ∑ k ∈ range 4, C.Qop A m' (fun x => Op' x k) b R ψ' k
  have key a (ha : a < A) r (hr : r < 4) i (hi : i < size m a r) : ∀ μ < a % 16,
      C.ext g ψ a r i μ = (∑ k ∈ range (m' a), V a r k i • ψ' a k) μ := by
    simp only [size] at hi; split_ifs at hi <;> try omega
    --> h✝ : ¬a % 16 = 0;  hi : i < m (a - sh r)
    have s1 := hm (a - sh r) (by omega) (by omega)
    --> s1 : 0 < (a - sh r) % 16 ∧ (a - sh r) % 16 + 2 < 15 ∧ a - sh r + 16 * 2 < A
    have := hK (a - sh r) i s1.1 r hr
    --> this : ∀ μ < dn ((a - sh r) % 16) r, (C.K g ((a - sh r) % 16) r) (ψ (a - sh r) i) μ = (∑ k ∈ range (m' (a - sh r + sh r)), V (a - sh r + sh r) r k i • ψ' (a - sh r + sh r) k) μ
    rwa [← dn_mod hr s1.1 (by omega), show a - sh r + sh r = a by omega] at this
  have e1 : ∑ k ∈ range 4, C.Qop A m (Op · k) (P.c • g + P.s • b) (C.term P g b + R) ψ k =
      ∑ l ∈ range 4, C.Qop A m' (P.image m Op V · l) b R ψ' l := by
    rw [sum_range_congr fun k hk => h.enlarge hm hk _ ψ, sum_swap21 (range 4) (range 4) (range A), sum_swap21 (range A)]
    --> ⊢ ∑ k ∈ range 4, ∑ i ∈ range A, ∑ j ∈ range 4, ∑ r ∈ range 4, ∑ s ∈ range 4, pair (C.Phi b R k (i % 16)) (size m i r) (size m (i + sh (k % 3)) s) (fun i_1 j_1 => P.coef ((i - sh r) % 16) j k r s * Op (i - sh r) j i_1 j_1) (C.ext g ψ i r) (C.ext g ψ (i + sh (k % 3)) s) = …
    refine sum_range_congr fun l hl => sum_range_congr fun a ha => ?_
    --> l : ℕ;  hl : l < 4;  a : ℕ;  ha : a < A
    --> ⊢ ∑ j ∈ range 4, ∑ r ∈ range 4, ∑ s ∈ range 4, pair (C.Phi b R l (a % 16)) (size m a r) (size m (a + sh (l % 3)) s) (fun i j_1 => P.coef ((a - sh r) % 16) j l r s * Op (a - sh r) j i j_1) (C.ext g ψ a r) (C.ext g ψ (a + sh (l % 3)) s) = pair (C.Phi b R l (a % 16)) (m' a) (m' (a + sh (l % 3))) ((fun x => P.image m Op V x l) a) (ψ' a) (ψ' (a + sh (l % 3)))
    unfold Par.image; simp only [pair_msum, pair_cong]
    --> ⊢ … = ∑ x ∈ range 4, ∑ x_1 ∈ range 4, pair (C.Phi b R l (a % 16)) (size m a x) (size m (a + sh (l % 3)) x_1) (P.big Op a l x x_1) (fun k => ∑ i ∈ range (m' a), V a x i k • ψ' a i) fun l_1 => ∑ j ∈ range (m' (a + sh (l % 3))), V (a + sh (l % 3)) x_1 j l_1 • ψ' (a + sh (l % 3)) j
    rw [← sum_swap21]; refine sum_range_congr fun r hr => sum_range_congr fun s hs => ?_
    --> r : ℕ;  hr : r < 4;  s : ℕ;  hs : s < 4  ⊢ (long)
    rw [← pair_msum]
    refine sum_range_congr fun i hi => sum_range_congr fun j hj => congrArg _ ?_
    --> i : ℕ;  hi : i < size m a r;  j : ℕ;  hj : j < size m (a + sh (l % 3)) s
    --> ⊢ ((C.Phi b R l (a % 16)) (C.ext g ψ a r i)) (C.ext g ψ (a + sh (l % 3)) s j) = ((C.Phi b R l (a % 16)) ((fun k => ∑ i ∈ range (m' a), V a r i k • ψ' a i) i)) ((fun l_1 => ∑ j ∈ range (m' (a + sh (l % 3))), V (a + sh (l % 3)) s j l_1 • ψ' (a + sh (l % 3)) j) j)
    have s1 := hm.size hr a ha (Nat.ne_zero_of_lt hi)
    --> s1 : 0 < a % 16 ∧ a % 16 + 1 < 15 ∧ a + 16 * 1 < A
    have k1 := key a ha r hr i hi
    --> k1 : ∀ μ < a % 16, C.ext g ψ a r i μ = (∑ k ∈ range (m' a), V a r k i • ψ' a k) μ
    have k2 := key _ (by have := sh_le (show l % 3 < 4 by omega); omega) s hs j hj
    --> k2 : ∀ μ < (a + sh (l % 3)) % 16, C.ext g ψ (a + sh (l % 3)) s j μ = (∑ k ∈ range (m' (a + sh (l % 3))), V (a + sh (l % 3)) s k j • ψ' (a + sh (l % 3)) k) μ
    rw [dn_mod (by omega) s1.1 (by omega)] at k2
    --> k2 : ∀ μ < dn (a % 16) (l % 3), …
    unfold Phi; split_ifs with z
    --> z : l = 3
    --> ⊢ ((mult R (a % 16)) (C.ext g ψ a r i)) (C.ext g ψ (a + sh (l % 3)) s j) = ((mult R (a % 16)) …) …
    · subst z; /-> hl : 3 < 4;  hj : j < size m (a + sh (3 % 3)) s;  k2 : ∀ μ < dn (a % 16) (3 % 3), C.ext g ψ (a + sh (3 % 3)) s j μ = (∑ k ∈ range (m' (a + sh (3 % 3))), V (a + sh (3 % 3)) s k j • ψ' (a + sh (3 % 3)) k) μ  ⊢ … (C.ext g ψ (a + sh (3 % 3)) s j) = … ((fun l => ∑ j ∈ range (m' (a + sh (3 % 3))), V (a + sh (3 % 3)) s j l • ψ' (a + sh (3 % 3)) j) j) -/ exact mult_congr _ k1 k2
    --> z : ¬l = 3
    --> ⊢ ((C.cpl b (a % 16) l) (C.ext g ψ a r i)) (C.ext g ψ (a + sh (l % 3)) s j) = ((C.cpl b (a % 16) l) …) …
    · rw [Nat.mod_eq_of_lt (show l < 3 by omega)] at k2 ⊢
      --> k2 : ∀ μ < dn (a % 16) l, C.ext g ψ (a + sh l) s j μ = (∑ k ∈ range (m' (a + sh l)), V (a + sh l) s k j • ψ' (a + sh l) k) μ
      --> ⊢ … (C.ext g ψ (a + sh l) s j) = … ((fun l_1 => ∑ j ∈ range (m' (a + sh l)), V (a + sh l) s j l_1 • ψ' (a + sh l) j) j)
      exact mult_congr _ (C.M_congr _ _ s1.1 k1) k2
  rw [e1, ← sub_nonneg, ← sum_sub_distrib]
  --> ⊢ 0 ≤ ∑ x ∈ range 4, (C.Qop A m' (fun x_1 => Op' x_1 x) b R ψ' x - C.Qop A m' (fun x_1 => P.image m Op V x_1 x) b R ψ' x)
  simp only [Qop, ← sum_sub_distrib, ← pair_sub]
  --> ⊢ 0 ≤ ∑ x ∈ range 4, ∑ x_1 ∈ range A, pair (C.Phi b R x (x_1 % 16)) (m' x_1) (m' (x_1 + sh (x % 3))) (fun i j => Op' x_1 x i j - P.image m Op V x_1 x i j) (ψ' x_1) (ψ' (x_1 + sh (x % 3)))
  rw [sum_range_succ]; refine add_nonneg ?_ (sum_nonneg fun a ha => ?_)
  --> ⊢ 0 ≤ ∑ x ∈ range 3, …
  · rw [sum_range_congr fun l hl => by
      --> l : ℕ;  hl : l < 3
      --> ⊢ ∑ x ∈ range A, pair (C.Phi b R l (x % 16)) (m' x) (m' (x + sh (l % 3))) (fun i j => Op' x l i j - P.image m Op V x l i j) (ψ' x) (ψ' (x + sh (l % 3))) = ?m.908 l
      simp only [Phi, if_neg hl.ne, Nat.mod_eq_of_lt hl]
      --> ⊢ ∑ x ∈ range A, pair (C.cpl b (x % 16) l) (m' x) (m' (x + sh l)) … (ψ' x) (ψ' (x + sh l)) = ?m.908 l
      exact C.window hm'.weak hl h.bb (fun a i j => Op' a l i j - P.image m Op V a l i j) ψ' ψ', sum_comm]
    --> ⊢ 0 ≤ ∑ y ∈ range A, ∑ x ∈ range 3, ∑ u ∈ range 4, ∑ v ∈ range 4, fin ((y - sh u) % 16) x u v * pair (mult ip (y % 16)) (size m' y u) (size m' y v) (fun i j => Op' (y - sh u) x i j - P.image m Op V (y - sh u) x i j) (C.ext b ψ' y u) (C.ext b ψ' y v)
    refine sum_nonneg fun J hJ => ?_
    --> J : ℕ;  hJ : J ∈ range A
    --> ⊢ 0 ≤ ∑ x ∈ range 3, ∑ u ∈ range 4, ∑ v ∈ range 4, fin ((J - sh u) % 16) x u v * pair (mult ip (J % 16)) (size m' J u) (size m' J v) (fun i j => Op' (J - sh u) x i j - P.image m Op V (J - sh u) x i j) (C.ext b ψ' J u) (C.ext b ψ' J v)
    have := (H.2 J (mem_range.1 hJ)).nonneg (mult ip (J % 16)) (.inr (mult_symm _))
      (mult_nonneg (fun _ => real_inner_self_nonneg) _) (C.ext b ψ' J)
    --> this : 0 ≤ ∑ t ∈ range 4, ∑ u ∈ range 4, pair (mult ip (J % 16)) (size m' J t) (size m' J u) (fun i j => ∑ l ∈ range 3, fin ((J - sh t) % 16) l t u * (Op' (J - sh t) l i j - P.image m Op V (J - sh t) l i j)) (C.ext b ψ' J t) (C.ext b ψ' J u)
    simp only [pair_msum, pair_mul] at this
    --> this : 0 ≤ ∑ x ∈ range 4, ∑ x_1 ∈ range 4, ∑ x_2 ∈ range 3, fin ((J - sh x) % 16) x_2 x x_1 * pair (mult ip (J % 16)) (size m' J x) (size m' J x_1) (fun i j => Op' (J - sh x) x_2 i j - P.image m Op V (J - sh x) x_2 i j) (C.ext b ψ' J x) (C.ext b ψ' J x_1)
    rwa [sum_swap21] at this
  --> a : ℕ;  ha : a ∈ range A
  --> ⊢ 0 ≤ pair (C.Phi b R 3 (a % 16)) (m' a) (m' (a + sh (3 % 3))) (fun i j => Op' a 3 i j - P.image m Op V a 3 i j) (ψ' a) (ψ' (a + sh (3 % 3)))
  · exact psd_finset _ _ (mult R (a % 16)) (.inl fun i _ j _ => by rw [hG', image_symm hG]) (H.1 a (mem_range.1 ha))
      (mult_nonneg h.pos _) (ψ' a)

end CAR
end AIM
end

/-! # One-particle estimates: from a band to a few orbitals -/
noncomputable section
namespace AIM
open Finset
open scoped RealInnerProductSpace

variable {O E : Type} [NormedAddCommGroup O] [InnerProductSpace ℝ O]
  [NormedAddCommGroup E] [InnerProductSpace ℝ E]

def ON (n : ℕ) (g : ℕ → O) : Prop := ∀ i < n, ∀ j < n, ⟪g i, g j⟫ = if i = j then 1 else 0
def Near (η : ℝ) (n : ℕ) (g : ℕ → O) : Prop := ∀ i < n, ∀ j < n, |⟪g i, g j⟫ - if i = j then 1 else 0| ≤ η

lemma ON.norm {n} {g : ℕ → O} (h : ON n g) {i} (hi : i < n) : ‖g i‖ = 1 := by
  rw [norm_eq_sqrt_real_inner, h i hi i hi]; /-> ⊢ √(if i = i then 1 else 0) = 1 -/ simp
lemma ON.coeff {n} {g : ℕ → O} (h : ON n g) (p : ℕ → ℝ) {j} (hj : j < n) : ⟪∑ i ∈ range n, p i • g i, g j⟫ = p j := by
  rw [sum_inner, sum_range_congr fun i hi => by rw [real_inner_smul_left, h i hi j hj]]; /-> ⊢ (∑ i ∈ range n, p i * if i = j then 1 else 0) = p j -/ simp [hj]
lemma ON.inner {n} {g : ℕ → O} (h : ON n g) (p q : ℕ → ℝ) :
    ⟪∑ i ∈ range n, p i • g i, ∑ i ∈ range n, q i • g i⟫ = ∑ i ∈ range n, p i * q i := by
  rw [inner_sum]; /-> ⊢ ∑ i ∈ range n, ⟪∑ i ∈ range n, p i • g i, q i • g i⟫ = ∑ i ∈ range n, p i * q i -/ exact sum_range_congr fun j hj => by rw [real_inner_smul_right, h.coeff p hj, mul_comm]
lemma ON.bessel {n} {g : ℕ → O} (h : ON n g) (f : O) : ∑ i ∈ range n, ⟪f, g i⟫ ^ 2 ≤ ‖f‖ ^ 2 := by
  have := real_inner_self_nonneg (x := f - ∑ i ∈ range n, ⟪f, g i⟫ • g i)
  --> this : 0 ≤ ⟪f - ∑ i ∈ range n, ⟪f, g i⟫ • g i, f - ∑ i ∈ range n, ⟪f, g i⟫ • g i⟫
  rw [real_inner_sub_sub_self, h.inner, inner_sum] at this
  --> this : 0 ≤ ⟪f, f⟫ - 2 * ∑ i ∈ range n, ⟪f, ⟪f, g i⟫ • g i⟫ + ∑ i ∈ range n, ⟪f, g i⟫ * ⟪f, g i⟫
  simp only [real_inner_smul_right, real_inner_self_eq_norm_sq, ← sq] at this; /-> this : 0 ≤ ‖f‖ ^ 2 - 2 * ∑ x ∈ range n, ⟪f, g x⟫ ^ 2 + ∑ x ∈ range n, ⟪f, g x⟫ ^ 2 -/ linarith

lemma orthonormalise_fin {n : ℕ} {η : ℝ} (hη : n * η ≤ 1 / 2) (u : Fin n → O) (S : Submodule ℝ O) (hS : ∀ i, u i ∈ S)
    (h : ∀ i j, |⟪u i, u j⟫ - if i = j then 1 else 0| ≤ η) :
    ∃ g : Fin n → O, (∀ i j, ⟪g i, g j⟫ = if i = j then 1 else 0) ∧ ∀ i, g i ∈ S ∧ ‖u i - g i‖ ≤ n * η := by
  have hG : (Matrix.of fun i j => ⟪u i, u j⟫).IsHermitian := by ext i j; /-> i j : Fin n  ⊢ (Matrix.of fun i j => ⟪u i, u j⟫)ᴴ i j = Matrix.of (fun i j => ⟪u i, u j⟫) i j -/ simp [real_inner_comm]
  obtain ⟨l, U, h1, h2, h3⟩ : ∃ (l : Fin n → ℝ) (U : Fin n → Fin n → ℝ), (∀ k i, ∑ j, ⟪u i, u j⟫ * U j k = l k * U i k) ∧
      (∀ k m, ∑ i, U i k * U i m = if k = m then 1 else 0) ∧ ∀ i j, ∑ k, U i k * U j k = if i = j then 1 else 0 := by
    refine ⟨hG.eigenvalues, hG.eigenvectorUnitary.1, fun k i => ?_, fun k m => ?_, fun i j => ?_⟩
    --> k i : Fin n
    --> ⊢ ∑ j, ⟪u i, u j⟫ * ↑hG.eigenvectorUnitary j k = hG.eigenvalues k * ↑hG.eigenvectorUnitary i k
    · exact congr($(hG.mulVec_eigenvectorBasis k) i)
    --> k m : Fin n  ⊢ ∑ i, ↑hG.eigenvectorUnitary i k * ↑hG.eigenvectorUnitary i m = if k = m then 1 else 0
    · exact congr($(hG.eigenvectorUnitary.2.1) k m)
    --> i j : Fin n  ⊢ ∑ k, ↑hG.eigenvectorUnitary i k * ↑hG.eigenvectorUnitary j k = if i = j then 1 else 0
    · exact congr($(hG.eigenvectorUnitary.2.2) i j)
  have hl k : |l k - 1| ≤ n * η := by
    obtain ⟨i, -, hi⟩ := exists_max_image univ (fun i => |U i k|) ⟨k, mem_univ k⟩
    --> i : Fin n;  hi : ∀ x' ∈ univ, |U x' k| ≤ |U i k|
    have p : 0 < |U i k| := by
      by_contra z
      --> z : ¬0 < |U i k|  ⊢ False
      have z j : U j k = 0 := abs_nonpos_iff.1 ((hi j (mem_univ j)).trans (not_lt.1 z))
      simpa [z] using h2 k k
    refine le_of_mul_le_mul_right ?_ p
    --> ⊢ |l k - 1| * |U i k| ≤ ↑n * η * |U i k|
    have : (l k - 1) * U i k = ∑ j, (⟪u i, u j⟫ - if i = j then 1 else 0) * U j k := by simp [sub_mul, h1]
    rw [← abs_mul, this]
    --> ⊢ |∑ j, (⟪u i, u j⟫ - if i = j then 1 else 0) * U j k| ≤ ↑n * η * |U i k|
    refine (abs_sum_le_sum_abs _ _).trans ((sum_le_sum (g := fun _ => η * |U i k|) fun j hj => ?_).trans (by simp [mul_assoc]))
    --> j : Fin n;  hj : j ∈ univ  ⊢ |(⟪u i, u j⟫ - if i = j then 1 else 0) * U j k| ≤ η * |U i k|
    rw [abs_mul]; /-> ⊢ |⟪u i, u j⟫ - if i = j then 1 else 0| * |U j k| ≤ η * |U i k| -/ exact mul_le_mul (h i j) (hi j hj) (abs_nonneg _) ((abs_nonneg _).trans (h i j))
  have lp k : 0 < l k := by linarith [(abs_le.1 (hl k)).1]
  have sp k : 0 < √(l k) := Real.sqrt_pos.2 (lp k)
  obtain ⟨w, hw⟩ : ∃ w : Fin n → O, ∀ k, w k = (√(l k))⁻¹ • ∑ j, U j k • u j := ⟨_, fun _ => rfl⟩
  have ww : Orthonormal ℝ w := by
    rw [orthonormal_iff_ite]; intro k m
    --> k m : Fin n  ⊢ ⟪w k, w m⟫ = if k = m then 1 else 0
    have a i : ⟪u i, ∑ j, U j m • u j⟫ = l m * U i m := by simp only [← h1, inner_sum, real_inner_smul_right, mul_comm]
    rw [hw, hw, real_inner_smul_left, real_inner_smul_right, sum_inner]
    --> ⊢ (√(l k))⁻¹ * ((√(l m))⁻¹ * ∑ i, ⟪U i k • u i, ∑ j, U j m • u j⟫) = if k = m then 1 else 0
    simp only [real_inner_smul_left, a, mul_left_comm _ (l m), ← mul_sum, h2]
    --> ⊢ l m * ((√(l k))⁻¹ * ((√(l m))⁻¹ * if k = m then 1 else 0)) = if k = m then 1 else 0
    split_ifs with e
    --> e : k = m  ⊢ l m * ((√(l k))⁻¹ * ((√(l m))⁻¹ * 1)) = 1
    · have := sp m; subst e; field_simp; /-> a : ∀ (i : Fin n), ⟪u i, ∑ j, U j k • u j⟫ = l k * U i k;  this : 0 < √(l k)  ⊢ l k = √(l k) ^ 2 -/ rw [Real.sq_sqrt (lp k).le]
    --> e : ¬k = m  ⊢ l m * ((√(l k))⁻¹ * ((√(l m))⁻¹ * 0)) = 0
    · simp
  have wi (p q : Fin n → ℝ) : ⟪∑ k, p k • w k, ∑ k, q k • w k⟫ = ∑ k, p k * q k := by simpa using ww.inner_sum p q univ
  have ue i : u i = ∑ k, (U i k * √(l k)) • w k := by
    simp only [hw, smul_smul, fun k => mul_inv_cancel_right₀ (sp k).ne' (U i k)]
    --> ⊢ u i = ∑ x, U i x • ∑ j, U j x • u j
    simp only [smul_sum, smul_smul]; rw [sum_comm]; /-> ⊢ u i = ∑ y, ∑ x, (U i x * U y x) • u y -/ simp [← sum_smul, h3]
  refine ⟨fun i => ∑ k, U i k • w k, fun i j => by rw [wi, h3], fun i => ⟨?_, ?_⟩⟩
  --> i : Fin n  ⊢ (fun i => ∑ k, U i k • w k) i ∈ S
  · exact S.sum_mem fun k _ => S.smul_mem _ (hw k ▸ S.smul_mem _ (S.sum_mem fun j _ => S.smul_mem _ (hS j)))
  --> i : Fin n  ⊢ ‖u i - (fun i => ∑ k, U i k • w k) i‖ ≤ ↑n * η
  apply le_of_sq_le_sq _ ((abs_nonneg _).trans (hl i))
  --> ⊢ ‖u i - (fun i => ∑ k, U i k • w k) i‖ ^ 2 ≤ (↑n * η) ^ 2
  rw [← real_inner_self_eq_norm_sq, ue]; simp only [← sum_sub_distrib, ← sub_smul, wi]
  --> ⊢ ∑ k, (U i k * √(l k) - U i k) * (U i k * √(l k) - U i k) ≤ (↑n * η) ^ 2
  refine (sum_le_sum (g := fun k => U i k * U i k * (n * η) ^ 2) fun k _ => ?_).trans (by simp [← sum_mul, h3])
  --> k : Fin n;  x✝ : k ∈ univ
  --> ⊢ (U i k * √(l k) - U i k) * (U i k * √(l k) - U i k) ≤ U i k * U i k * (↑n * η) ^ 2
  have a : (√(l k) - 1) ^ 2 ≤ (n * η) ^ 2 := by
    refine le_trans ?_ (sq_le_sq' (abs_le.1 (hl k)).1 (abs_le.1 (hl k)).2)
    --> ⊢ (√(l k) - 1) ^ 2 ≤ (l k - 1) ^ 2
    nth_rw 2 [← Real.sq_sqrt (lp k).le]
    --> ⊢ (√(l k) - 1) ^ 2 ≤ (√(l k) ^ 2 - 1) ^ 2
    have : 0 ≤ (√(l k) - 1) ^ 2 * (√(l k) * (√(l k) + 2)) := by positivity
    linarith
  linarith [mul_le_mul_of_nonneg_left a (mul_self_nonneg (U i k))]

/-- A nearly orthonormal list is close to an orthonormal one with the same span. -/
lemma Near.orthonormalise {n : ℕ} {η : ℝ} {u : ℕ → O} (h : Near η n u) (hη : n * η ≤ 1 / 2) (S : Submodule ℝ O)
    (hS : ∀ i < n, u i ∈ S) : ∃ g, ON n g ∧ ∀ i < n, g i ∈ S ∧ ‖u i - g i‖ ≤ n * η := by
  obtain ⟨g, h1, h2⟩ := orthonormalise_fin hη (fun i => u i) S (fun i => hS i i.2) fun i j => by
    --> i j : Fin n  ⊢ |⟪u ↑i, u ↑j⟫ - if i = j then 1 else 0| ≤ η
    simpa only [Fin.ext_iff] using h i i.2 j j.2
  --> g : Fin n → O;  h1 : ∀ (i j : Fin n), ⟪g i, g j⟫ = if i = j then 1 else 0
  --> h2 : ∀ (i : Fin n), g i ∈ S ∧ ‖u ↑i - g i‖ ≤ ↑n * η
  exact ⟨fun i => if h : i < n then g ⟨i, h⟩ else 0, fun i hi j hj => by simp [hi, hj, h1], fun i hi => by simpa [hi] using h2 ⟨i, hi⟩⟩

lemma perturb (β : Form O) {B ζ : ℝ} (hB : 0 ≤ B) (hβ : ∀ f g, |β f g| ≤ B * (‖f‖ * ‖g‖)) (hζ : ζ ≤ 1) {u v f g : O}
    (hf : ‖f‖ = 1) (hg : ‖g‖ = 1) (hu : ‖u - f‖ ≤ ζ) (hv : ‖v - g‖ ≤ ζ) : |β u v - β f g| ≤ 3 * ζ * B := by
  have z := (norm_nonneg _).trans hu
  --> z : 0 ≤ ζ
  have : ‖v‖ ≤ 2 := by linarith [norm_sub_norm_le v g]
  have a : |β (u - f) v| ≤ B * (ζ * 2) := (hβ _ _).trans (by gcongr)
  have b : |β f (v - g)| ≤ B * (1 * ζ) := (hβ _ _).trans (by rw [hf]; /-> ⊢ B * (1 * ‖v - g‖) ≤ B * (1 * ζ) -/ gcongr)
  simp only [map_sub, LinearMap.sub_apply] at a b
  --> a : |(β u) v - (β f) v| ≤ B * (ζ * 2);  b : |(β f) v - (β f) g| ≤ B * (1 * ζ)
  linarith [abs_sub_le (β u v) (β f v) (β f g)]

def total (n : ℕ) (K : ℕ → ℕ → ℝ) : ℝ := ∑ i ∈ range n, ∑ j ∈ range n, |K i j|
lemma total_bound {n} (K : ℕ → ℕ → ℝ) {f : ℕ → ℕ → ℝ} {B} (h : ∀ i < n, ∀ j < n, |f i j| ≤ B) :
    |∑ i ∈ range n, ∑ j ∈ range n, K i j * f i j| ≤ total n K * B := by
  simp only [total, sum_mul]
  --> ⊢ |∑ i ∈ range n, ∑ j ∈ range n, K i j * f i j| ≤ ∑ x ∈ range n, ∑ i ∈ range n, |K x i| * B
  refine (abs_sum_le_sum_abs _ _).trans (sum_le_sum fun i hi => (abs_sum_le_sum_abs _ _).trans (sum_le_sum fun j hj => ?_))
  --> i : ℕ;  hi : i ∈ range n;  j : ℕ;  hj : j ∈ range n  ⊢ |K i j * f i j| ≤ |K i j| * B
  rw [abs_mul]; gcongr; /-> ⊢ |f i j| ≤ B -/ exact h i (mem_range.1 hi) j (mem_range.1 hj)
lemma total_le {n} {K : ℕ → ℕ → ℝ} {B} (h : ∀ i < n, ∀ j < n, |K i j| ≤ B) : total n K ≤ n * (n * B) :=
  (sum_le_sum fun i hi => sum_le_sum fun j hj => h i (mem_range.1 hi) j (mem_range.1 hj)).trans (by simp)

def cons (d : O) (u : ℕ → O) : ℕ → O | 0 => d | n + 1 => u n
@[simp] lemma cons_zero (d : O) (u) : cons d u 0 = d := rfl
@[simp] lemma cons_succ (d : O) (u n) : cons d u (n + 1) = u n := rfl

namespace CAR
variable (C : CAR O E)

def empty (n : ℕ) (g : ℕ → O) : Submodule ℝ E where
  carrier := {x | ∀ i < n, ∀ σ, C.c σ (g i) x = 0}
  zero_mem' := by simp
  add_mem' ha hb i hi σ := by simp [ha i hi σ, hb i hi σ]
  smul_mem' r a ha i hi σ := by simp [ha i hi σ]
lemma c_empty {n g x} (σ) (h : x ∈ C.empty n g) (f) : C.c σ f x ∈ C.empty n g := fun i hi τ => by
  --> ⊢ ((C.c τ) (g i)) (((C.c σ) f) x) = 0
  rw [C.cc, h i hi]; /-> ⊢ -((C.c σ) f) 0 = 0 -/ simp
lemma d_empty {n g x f} (σ) (h : x ∈ C.empty n g) (hf : ∀ i < n, ⟪g i, f⟫ = 0) : C.d σ f x ∈ C.empty n g := fun i hi τ => by
  --> ⊢ ((C.c τ) (g i)) (((C.d σ) f) x) = 0
  rw [C.cd, h i hi, hf i hi]; /-> ⊢ (if τ = σ then 0 else 0) • x - ((C.d σ) f) 0 = 0 -/ simp

lemma vacuum (n : ℕ) (g : ℕ → O) (T : Submodule ℝ E) (hc : ∀ i < n, ∀ σ, ∀ x ∈ T, C.c σ (g i) x ∈ T)
    (hT : ∃ x ∈ T, x ≠ 0) : ∃ x ∈ T ⊓ C.empty n g, x ≠ 0 := by
  have (s : Finset (Fin n × Fin 2)) : ∃ x ∈ T, x ≠ 0 ∧ ∀ p ∈ s, C.c p.2 (g p.1) x = 0 := by
    induction s using Finset.induction with
    --> ⊢ ∃ x ∈ T, x ≠ 0 ∧ ∀ p ∈ ∅, ((C.c p.2) (g ↑p.1)) x = 0
    | empty => simpa using hT
    | insert p s _ ih =>
      --> p : Fin n × Fin 2;  a✝ : p ∉ s;  ih : ∃ x ∈ T, x ≠ 0 ∧ ∀ p ∈ s, ((C.c p.2) (g ↑p.1)) x = 0
      --> ⊢ ∃ x ∈ T, x ≠ 0 ∧ ∀ p_1 ∈ insert p s, ((C.c p_1.2) (g ↑p_1.1)) x = 0
      obtain ⟨x, h1, h2, h3⟩ := ih
      --> x : E;  h1 : x ∈ T;  h2 : x ≠ 0;  h3 : ∀ p ∈ s, ((C.c p.2) (g ↑p.1)) x = 0
      simp only [forall_mem_insert]
      --> ⊢ ∃ x ∈ T, x ≠ 0 ∧ ((C.c p.2) (g ↑p.1)) x = 0 ∧ ∀ x_1 ∈ s, ((C.c x_1.2) (g ↑x_1.1)) x = 0
      by_cases z : C.c p.2 (g p.1) x = 0
      --> z : ((C.c p.2) (g ↑p.1)) x = 0
      · exact ⟨x, h1, h2, z, h3⟩
      --> z : ¬((C.c p.2) (g ↑p.1)) x = 0
      · exact ⟨_, hc _ p.1.2 _ _ h1, z, by simp, fun q hq => by rw [C.cc, h3 q hq]; /-> q : Fin n × Fin 2;  hq : q ∈ s  ⊢ -((C.c p.2) (g ↑p.1)) 0 = 0 -/ simp⟩
  obtain ⟨x, h1, h2, h3⟩ := this univ
  --> x : E;  h1 : x ∈ T;  h2 : x ≠ 0;  h3 : ∀ p ∈ univ, ((C.c p.2) (g ↑p.1)) x = 0
  exact ⟨x, ⟨h1, fun i hi σ => h3 (⟨i, hi⟩, σ) (mem_univ _)⟩, h2⟩

/-- There is a state with one list of orbitals empty and an orthogonal list full. -/
lemma sea [Nontrivial E] {n n' : ℕ} {g g' : ℕ → O} (h : ∀ i < n, ∀ j < n', ⟪g i, g' j⟫ = 0) :
    ∃ x ∈ C.empty n g ⊓ C.dual.empty n' g', x ≠ 0 := by
  refine C.dual.vacuum n' g' _ (fun j hj σ x hx => C.d_empty σ hx fun i hi => h i hi j hj) ?_
  --> ⊢ ∃ x ∈ C.empty n g, x ≠ 0
  simpa using C.vacuum n g ⊤ (by simp) (by simpa using exists_ne (0 : E))

lemma free_bound {n} {g : ℕ → O} {K P : ℕ → ℕ → ℝ} (hg : ON n g) (p1 : PSD n P) (p2 : PSD n fun i j => K i j + P i j) (x : E) :
    0 ≤ pair (C.den x) n n K g g + 2 * (∑ i ∈ range n, P i i) * ⟪x, x⟫ := by
  refine (add_nonneg (psd_finset _ _ (C.dual.den x) (.inr (C.dual.den_symm x)) p1 (C.dual.den_nonneg x) g)
    (psd_finset _ _ (C.den x) (.inr (C.den_symm x)) p2 (C.den_nonneg x) g)).trans_eq ?_
  --> ⊢ ∑ i ∈ range n, ∑ j ∈ range n, P i j * ((C.dual.den x) (g i)) (g j) + ∑ i ∈ range n, ∑ j ∈ range n, (K i j + P i j) * ((C.den x) (g i)) (g j) = …
  simp only [pair, mul_sum, sum_mul, ← sum_add_distrib]
  --> ⊢ ∑ x_1 ∈ range n, ∑ x_2 ∈ range n, (P x_1 x_2 * ((C.dual.den x) (g x_1)) (g x_2) + (K x_1 x_2 + P x_1 x_2) * ((C.den x) (g x_1)) (g x_2)) = ∑ x_1 ∈ range n, (∑ j ∈ range n, K x_1 j * ((C.den x) (g x_1)) (g j) + 2 * P x_1 x_1 * ⟪x, x⟫)
  refine sum_range_congr fun i hi => ?_
  --> i : ℕ;  hi : i < n
  --> ⊢ ∑ x_1 ∈ range n, (P i x_1 * ((C.dual.den x) (g i)) (g x_1) + (K i x_1 + P i x_1) * ((C.den x) (g i)) (g x_1)) = ∑ j ∈ range n, K i j * ((C.den x) (g i)) (g j) + 2 * P i i * ⟪x, x⟫
  rw [sum_range_congr (g := fun j => K i j * C.den x (g i) (g j) + if i = j then 2 * P i j * ⟪x, x⟫ else 0)
    fun j hj => by rw [den_dual, hg i hi j hj]; /-> j : ℕ;  hj : j < n  ⊢ P i j * ((2 * if i = j then 1 else 0) * ⟪x, x⟫ - ((C.den x) (g i)) (g j)) + (K i j + P i j) * ((C.den x) (g i)) (g j) = K i j * ((C.den x) (g i)) (g j) + if i = j then 2 * P i j * ⟪x, x⟫ else 0 -/ split_ifs <;> ring]
  --> ⊢ ∑ i_1 ∈ range n, (K i i_1 * ((C.den x) (g i)) (g i_1) + if i = i_1 then 2 * P i i_1 * ⟪x, x⟫ else 0) = …
  simp [sum_add_distrib, hi]

lemma den_unit {n} {g : ℕ → O} (hg : ON n g) (x) : ∀ i < n, ∀ j < n, |C.den x (g i) (g j)| ≤ 2 * ⟪x, x⟫ :=
  fun i hi j hj => by simpa only [hg.norm hi, hg.norm hj, mul_one] using C.den_le x (g i) (g j)

lemma robust {n : ℕ} {η : ℝ} {u : ℕ → O} {d : O} (h : Near η n u) (h0 : 0 ≤ η) (hη : n * η ≤ 1 / 2) (S : Submodule ℝ O)
    (hS : ∀ i < n, u i ∈ S) (hd : ⟪d, d⟫ = 1) (dS : ∀ f ∈ S, ⟪d, f⟫ = 0) :
    ∃ g, ON n g ∧ ON (n + 1) (cons d g) ∧ (∀ i < n, g i ∈ S) ∧ ∀ K x,
      |pair (C.den x) (n + 1) (n + 1) K (cons d u) (cons d u) - pair (C.den x) (n + 1) (n + 1) K (cons d g) (cons d g)|
        ≤ total (n + 1) K * (3 * (n * η) * (2 * ⟪x, x⟫)) := by
  obtain ⟨g, h1, h2⟩ := h.orthonormalise hη S hS
  --> g : ℕ → O;  h1 : ON n g;  h2 : ∀ i < n, g i ∈ S ∧ ‖u i - g i‖ ≤ ↑n * η
  have on : ON (n + 1) (cons d g) := by
    rintro (_ | i) hi (_ | j) hj
    --> hi hj : 0 < n + 1  ⊢ ⟪cons d g 0, cons d g 0⟫ = if 0 = 0 then 1 else 0
    · exact hd
    --> hi : 0 < n + 1;  j : ℕ;  hj : j + 1 < n + 1
    --> ⊢ ⟪cons d g 0, cons d g (j + 1)⟫ = if 0 = j + 1 then 1 else 0
    · exact dS _ (h2 j (by omega)).1
    --> i : ℕ;  hi : i + 1 < n + 1;  hj : 0 < n + 1
    --> ⊢ ⟪cons d g (i + 1), cons d g 0⟫ = if i + 1 = 0 then 1 else 0
    · rw [real_inner_comm]; /-> ⊢ ⟪cons d g 0, cons d g (i + 1)⟫ = if i + 1 = 0 then 1 else 0 -/ exact dS _ (h2 i (by omega)).1
    --> i : ℕ;  hi : i + 1 < n + 1;  j : ℕ;  hj : j + 1 < n + 1
    --> ⊢ ⟪cons d g (i + 1), cons d g (j + 1)⟫ = if i + 1 = j + 1 then 1 else 0
    · simpa using h1 i (by omega) j (by omega)
  have cl : ∀ i < n + 1, ‖cons d u i - cons d g i‖ ≤ n * η := by
    rintro (_ | i) hi
    --> hi : 0 < n + 1  ⊢ ‖cons d u 0 - cons d g 0‖ ≤ ↑n * η
    · simp; /-> ⊢ 0 ≤ ↑n * η -/ positivity
    --> i : ℕ;  hi : i + 1 < n + 1  ⊢ ‖cons d u (i + 1) - cons d g (i + 1)‖ ≤ ↑n * η
    · exact (h2 i (by omega)).2
  refine ⟨g, h1, on, fun i hi => (h2 i hi).1, fun K x => ?_⟩
  --> K : ℕ → ℕ → ℝ;  x : E
  simp only [pair, ← sum_sub_distrib, ← mul_sub]
  --> ⊢ |∑ x_1 ∈ range (n + 1), ∑ x_2 ∈ range (n + 1), K x_1 x_2 * (((C.den x) (cons d u x_1)) (cons d u x_2) - ((C.den x) (cons d g x_1)) (cons d g x_2))| ≤ …
  exact total_bound K fun i hi j hj => perturb _ (mul_nonneg two_pos.le real_inner_self_nonneg)
    (fun f g => (C.den_le x f g).trans_eq (by ring)) (by linarith) (on.norm hi) (on.norm hj) (cl i hi) (cl j hj)
end CAR

/-- The nearly orthogonal matrix `Q` nearly turns the one-particle energy `K` into `K'`. -/
structure Rotation (n : ℕ) (η err : ℝ) (K K' Q : ℕ → ℕ → ℝ) : Prop where
  pos : 0 ≤ η
  small : n * η ≤ 1 / 2
  q0 : Q 0 0 = 1
  q1 : ∀ i < n, Q 0 (i + 1) = 0 ∧ Q (i + 1) 0 = 0
  orth : ∀ i < n, ∀ j < n, |∑ k ∈ range n, Q (k + 1) (i + 1) * Q (k + 1) (j + 1) - if i = j then 1 else 0| ≤ η
  err : 6 * n * η * (total (n + 1) K + total (n + 1) K') + 2 * total (n + 1) (fun i j => K' i j - cong (n + 1) (n + 1) Q K Q i j) ≤ err

lemma Rotation.use {n η err K K' Q} (R : Rotation n η err K K' Q) (C : CAR O E) {u : ℕ → O} {d : O} (h : Near η n u)
    (S : Submodule ℝ O) (hS : ∀ i < n, u i ∈ S) (hd : ⟪d, d⟫ = 1) (dS : ∀ f ∈ S, ⟪d, f⟫ = 0) :
    ∃ g, ON (n + 1) (cons d g) ∧ (∀ i < n, g i ∈ S) ∧ ∀ x,
      |pair (C.den x) (n + 1) (n + 1) K' (cons d u) (cons d u) - pair (C.den x) (n + 1) (n + 1) K (cons d g) (cons d g)|
        ≤ err * ⟪x, x⟫ := by
  obtain ⟨e, e1, e2, e3, e4⟩ := C.robust h R.pos R.small S hS hd dS
  --> e : ℕ → O;  e1 : ON n e;  e2 : ON (n + 1) (cons d e);  e3 : ∀ i < n, e i ∈ S
  --> e4 : ∀ (K : ℕ → ℕ → ℝ) (x : E), |pair (C.den x) (n + 1) (n + 1) K (cons d u) (cons d u) - pair (C.den x) (n + 1) (n + 1) K (cons d e) (cons d e)| ≤ total (n + 1) K * (3 * (↑n * η) * (2 * ⟪x, x⟫))
  set v : ℕ → O := fun i => ∑ k ∈ range n, Q (k + 1) (i + 1) • e k
  obtain ⟨g, -, g2, g3, g4⟩ := C.robust (u := v) (fun i hi j hj => by rw [e1.inner]; exact R.orth i hi j hj) R.pos R.small S
    (fun i _ => S.sum_mem fun k hk => S.smul_mem _ (e3 k (mem_range.1 hk))) hd dS
  --> g : ℕ → O;  g2 : ON (n + 1) (cons d g);  g3 : ∀ i < n, g i ∈ S
  --> g4 : ∀ (K : ℕ → ℕ → ℝ) (x : E), |pair (C.den x) (n + 1) (n + 1) K (cons d v) (cons d v) - pair (C.den x) (n + 1) (n + 1) K (cons d g) (cons d g)| ≤ total (n + 1) K * (3 * (↑n * η) * (2 * ⟪x, x⟫))
  refine ⟨g, g2, g3, fun x => ?_⟩
  --> x : E
  have hv : ∀ i < n + 1, ∑ k ∈ range (n + 1), Q k i • cons d e k = cons d v i := by
    rintro (_ | i) hi <;> rw [sum_range_succ']
    --> hi : 0 < n + 1  ⊢ ∑ k ∈ range n, Q (k + 1) 0 • cons d e (k + 1) + Q 0 0 • cons d e 0 = cons d v 0
    · rw [sum_eq_zero fun k hk => by simp [(R.q1 k (mem_range.1 hk)).2]]; /-> ⊢ 0 + Q 0 0 • cons d e 0 = cons d v 0 -/ simp [R.q0]
    --> i : ℕ;  hi : i + 1 < n + 1
    --> ⊢ ∑ k ∈ range n, Q (k + 1) (i + 1) • cons d e (k + 1) + Q 0 (i + 1) • cons d e 0 = cons d v (i + 1)
    · simp [(R.q1 i (by omega)).1, v]
  have a : |pair (C.den x) (n + 1) (n + 1) (fun i j => K' i j - cong (n + 1) (n + 1) Q K Q i j) (cons d e) (cons d e)| ≤ _ :=
    total_bound _ (C.den_unit e2 x)
  --> a : |pair (C.den x) (n + 1) (n + 1) (fun i j => K' i j - cong (n + 1) (n + 1) Q K Q i j) (cons d e) (cons d e)| ≤ (total (n + 1) fun i j => K' i j - cong (n + 1) (n + 1) Q K Q i j) * (2 * ⟪x, x⟫)
  have b : pair (C.den x) (n + 1) (n + 1) (cong (n + 1) (n + 1) Q K Q) (cons d e) (cons d e) =
      pair (C.den x) (n + 1) (n + 1) K (cons d v) (cons d v) := by
    rw [pair_cong]; /-> ⊢ (pair (C.den x) (n + 1) (n + 1) K (fun k => ∑ i ∈ range (n + 1), Q i k • cons d e i) fun l => ∑ j ∈ range (n + 1), Q j l • cons d e j) = … -/ exact sum_range_congr fun i hi => sum_range_congr fun j hj => by simp only [hv i hi, hv j hj]
  rw [pair_sub, b] at a
  --> a : |pair (C.den x) (n + 1) (n + 1) K' (cons d e) (cons d e) - pair (C.den x) (n + 1) (n + 1) K (cons d v) (cons d v)| ≤ …
  have c := mul_le_mul_of_nonneg_right R.err (real_inner_self_nonneg (x := x))
  --> c : (6 * ↑n * η * (total (n + 1) K + total (n + 1) K') + 2 * total (n + 1) fun i j => K' i j - cong (n + 1) (n + 1) Q K Q i j) * ⟪x, x⟫ ≤ err * ⟪x, x⟫
  have a := abs_le.1 a; have e := abs_le.1 (e4 K' x); have g := abs_le.1 (g4 K x)
  --> e1 : ON n e✝;  e2 : ON (n + 1) (cons d e✝);  e3 : ∀ i < n, e✝ i ∈ S
  --> e4 : ∀ (K : ℕ → ℕ → ℝ) (x : E), |… - pair (C.den x) (n + 1) (n + 1) K (cons d e✝) (cons d e✝)| ≤ …
  --> g2 : ON (n + 1) (cons d g✝);  g3 : ∀ i < n, g✝ i ∈ S
  --> g4 : ∀ (K : ℕ → ℕ → ℝ) (x : E), |… - pair (C.den x) (n + 1) (n + 1) K (cons d g✝) (cons d g✝)| ≤ …
  --> hv : ∀ i < n + 1, ∑ k ∈ range (n + 1), Q k i • cons d e✝ k = cons d v i
  --> a✝ : |pair (C.den x) (n + 1) (n + 1) K' (cons d e✝) (cons d e✝) - pair (C.den x) (n + 1) (n + 1) K (cons d v) (cons d v)| ≤ (total (n + 1) fun i j => K' i j - cong (n + 1) (n + 1) Q K Q i j) * (2 * ⟪x, x⟫)
  --> b : pair (C.den x) (n + 1) (n + 1) (cong (n + 1) (n + 1) Q K Q) (cons d e✝) (cons d e✝) = …
  --> a : -(… * (2 * ⟪x, x⟫)) ≤ pair (C.den x) (n + 1) (n + 1) K' (cons d e✝) (cons d e✝) - pair (C.den x) (n + 1) (n + 1) K (cons d v) (cons d v) ∧ pair (C.den x) (n + 1) (n + 1) K' (cons d e✝) (cons d e✝) - pair (C.den x) (n + 1) (n + 1) K (cons d v) (cons d v) ≤ (total (n + 1) fun i j => K' i j - cong (n + 1) (n + 1) Q K Q i j) * (2 * ⟪x, x⟫)
  --> e : -(total (n + 1) K' * (3 * (↑n * η) * (2 * ⟪x, x⟫))) ≤ pair (C.den x) (n + 1) (n + 1) K' (cons d u) (cons d u) - pair (C.den x) (n + 1) (n + 1) K' (cons d e✝) (cons d e✝) ∧ pair (C.den x) (n + 1) (n + 1) K' (cons d u) (cons d u) - pair (C.den x) (n + 1) (n + 1) K' (cons d e✝) (cons d e✝) ≤ total (n + 1) K' * (3 * (↑n * η) * (2 * ⟪x, x⟫))
  --> g : -(total (n + 1) K * (3 * (↑n * η) * (2 * ⟪x, x⟫))) ≤ pair (C.den x) (n + 1) (n + 1) K (cons d v) (cons d v) - pair (C.den x) (n + 1) (n + 1) K (cons d g✝) (cons d g✝) ∧ pair (C.den x) (n + 1) (n + 1) K (cons d v) (cons d v) - pair (C.den x) (n + 1) (n + 1) K (cons d g✝) (cons d g✝) ≤ total (n + 1) K * (3 * (↑n * η) * (2 * ⟪x, x⟫))
  --> ⊢ |… - pair (C.den x) (n + 1) (n + 1) K (cons d g✝) (cons d g✝)| ≤ err * ⟪x, x⟫
  rw [abs_le]; /-> ⊢ -(err * ⟪x, x⟫) ≤ … ∧ pair (C.den x) (n + 1) (n + 1) K' (cons d u) (cons d u) - pair (C.den x) (n + 1) (n + 1) K (cons d g✝) (cons d g✝) ≤ err * ⟪x, x⟫ -/ constructor <;> linarith [a.1, a.2, e.1, e.2, g.1, g.2]

/-- One half of the metal's band: `n` modes `m` with excitation energies `ε` and amplitudes `w` on the first site. -/
structure Band (O : Type) [NormedAddCommGroup O] [InnerProductSpace ℝ O] where
  n : ℕ
  m : ℕ → O
  (ε w : ℕ → ℝ)
  on : ON n m
  bound : ∀ k < n, 0 ≤ ε k ∧ ε k ≤ 2

/-- Levels `ε` in the orbitals `e`, each coupled to `d` with strength `V * v`. -/
def CAR.star (C : CAR O E) (d : O) (V : ℝ) (n : ℕ) (ε v : ℕ → ℝ) (e : ℕ → O) (x : E) : ℝ :=
  ∑ j ∈ range n, ε j * C.den x (e j) (e j) + 2 * V * C.den x d (∑ j ∈ range n, v j • e j)

lemma diag_pair (β : Form O) (n) (ε : ℕ → ℝ) (e : ℕ → O) :
    pair β n n (fun i j => if i = j then ε i else 0) e e = ∑ j ∈ range n, ε j * β (e j) (e j) :=
  sum_range_congr fun i hi => by simp [hi]

namespace Band
variable (B : Band O) (C : CAR O E)
def vec (φ : ℝ → ℝ) : O := ∑ k ∈ range B.n, (B.w k * φ (B.ε k)) • B.m k
def avg (φ : ℝ → ℝ) : ℝ := ∑ k ∈ range B.n, B.w k ^ 2 * φ (B.ε k)
def space : Submodule ℝ O := Submodule.span ℝ (B.m '' Set.Iio B.n)
lemma m_mem {k} (h : k < B.n) : B.m k ∈ B.space := Submodule.subset_span ⟨k, h, rfl⟩
lemma vec_mem (φ) : B.vec φ ∈ B.space := Submodule.sum_mem _ fun _ hk => Submodule.smul_mem _ _ (B.m_mem (mem_range.1 hk))
lemma vec_inner (φ ψ) : ⟪B.vec φ, B.vec ψ⟫ = B.avg fun t => φ t * ψ t := by
  rw [vec, vec, B.on.inner]; /-> ⊢ ∑ i ∈ range B.n, B.w i * φ (B.ε i) * (B.w i * ψ (B.ε i)) = B.avg fun t => φ t * ψ t -/ exact sum_congr rfl fun _ _ => by ring

variable {M : ℕ} {η : ℝ} {ε v : ℕ → ℝ} {φ χ : ℕ → ℝ → ℝ}

/-- Completing a square puts an operator of finite rank below the band's energy. -/
lemma lower {ζ : ℝ} (h0 : 0 ≤ ζ) (hη : η ≤ 1) (h1 : Near η M fun j => B.vec (φ j)) {ρ : ℝ → ℝ}
    (hρ : ∀ t, ρ t = 1 - ∑ j ∈ range M, v j * φ j t) (h2 : (B.avg fun t => ρ t * ρ t) ≤ ζ ^ 2) (h3 : ∀ j < M, ∀ t, 0 ≤ t → t * χ j t = ε j * φ j t)
    (h4 : ∀ i < M, ∀ j < M, |(B.avg fun t => t * χ i t * χ j t) - if i = j then ε i else 0| ≤ η) (d V x) (hd : ‖d‖ = 1) :
    C.star d V M ε v (fun j => B.vec (φ j)) x ≤ C.star d V B.n B.ε B.w B.m x + (8 * M ^ 2 * η + 4 * |V| * ζ) * ⟪x, x⟫ := by
  set e := fun j => B.vec (φ j)
  --> ⊢ C.star d V M ε v e x ≤ C.star d V B.n B.ε B.w B.m x + (8 * ↑M ^ 2 * η + 4 * |V| * ζ) * ⟪x, x⟫
  have x0 := real_inner_self_nonneg (x := x)
  --> x0 : 0 ≤ ⟪x, x⟫
  have a : ∑ j ∈ range M, v j • e j = ∑ k ∈ range B.n, B.w k • B.m k - B.vec ρ := by
    simp only [e, vec, smul_sum, smul_smul]; rw [sum_comm, ← sum_sub_distrib]; refine sum_range_congr fun k hk => ?_
    --> k : ℕ;  hk : k < B.n
    --> ⊢ ∑ x ∈ range M, (v x * (B.w k * φ x (B.ε k))) • B.m k = B.w k • B.m k - (B.w k * ρ (B.ε k)) • B.m k
    simp only [← sum_smul, mul_left_comm _ (B.w k), ← mul_sum, hρ]; /-> ⊢ (B.w k * ∑ i ∈ range M, v i * φ i (B.ε k)) • B.m k = B.w k • B.m k - (B.w k * (1 - ∑ j ∈ range M, v j * φ j (B.ε k))) • B.m k -/ module
  have r : |V * C.den x d (B.vec ρ)| ≤ |V| * (2 * (1 * ζ) * ⟪x, x⟫) := by
    have : ‖B.vec ρ‖ ≤ ζ := le_of_sq_le_sq (by rwa [← real_inner_self_eq_norm_sq, vec_inner]) h0
    rw [abs_mul]; /-> ⊢ |V| * |((C.den x) d) (B.vec ρ)| ≤ |V| * (2 * (1 * ζ) * ⟪x, x⟫) -/ exact mul_le_mul_of_nonneg_left ((C.den_le x _ _).trans (by rw [hd]; gcongr)) (abs_nonneg _)
  set y := fun k => ∑ j ∈ range M, (B.w k * χ j (B.ε k)) • e j
  have b : 0 ≤ ∑ k ∈ range B.n, (B.ε k * C.den x (B.m k) (B.m k) - 2 * (B.ε k * C.den x (B.m k) (y k)) + B.ε k * C.den x (y k) (y k)) :=
    sum_nonneg fun k hk => (mul_nonneg (B.bound k (mem_range.1 hk)).1 (C.den_nonneg x (B.m k - y k))).trans_eq (by
      --> k : ℕ;  hk : k ∈ range B.n
      --> ⊢ B.ε k * ((C.den x) (B.m k - y k)) (B.m k - y k) = B.ε k * ((C.den x) (B.m k)) (B.m k) - 2 * (B.ε k * ((C.den x) (B.m k)) (y k)) + B.ε k * ((C.den x) (y k)) (y k)
      simp only [map_sub, LinearMap.sub_apply, C.den_symm x (y k) (B.m k)]; /-> ⊢ B.ε k * (((C.den x) (B.m k)) (B.m k) - ((C.den x) (B.m k)) (y k) - (((C.den x) (B.m k)) (y k) - ((C.den x) (y k)) (y k))) = … -/ ring)
  have c : ∑ k ∈ range B.n, B.ε k * C.den x (B.m k) (y k) = ∑ j ∈ range M, ε j * C.den x (e j) (e j) := by
    simp only [y, map_sum, map_smul, smul_eq_mul, mul_sum]; rw [sum_comm]; refine sum_range_congr fun j hj => ?_
    --> j : ℕ;  hj : j < M
    --> ⊢ ∑ x_1 ∈ range B.n, B.ε x_1 * (B.w x_1 * χ j (B.ε x_1) * ((C.den x) (B.m x_1)) (e j)) = ε j * ((C.den x) (e j)) (e j)
    change _ = ε j * C.den x (∑ k ∈ range B.n, _) (e j)
    --> ⊢ … = ε j * ((C.den x) (∑ k ∈ range B.n, (B.w k * φ j (B.ε k)) • B.m k)) (e j)
    simp only [LinearMap.map_sum₂, LinearMap.map_smul₂, smul_eq_mul, mul_sum]; refine sum_range_congr fun k hk => ?_
    --> k : ℕ;  hk : k < B.n
    --> ⊢ B.ε k * (B.w k * χ j (B.ε k) * ((C.den x) (B.m k)) (e j)) = ε j * (B.w k * φ j (B.ε k) * ((C.den x) (B.m k)) (e j))
    linear_combination B.w k * C.den x (B.m k) (e j) * h3 j hj _ (B.bound k hk).1
  have f : ∑ k ∈ range B.n, B.ε k * C.den x (y k) (y k) = pair (C.den x) M M (fun i j => B.avg fun t => t * χ i t * χ j t) e e := by
    simp only [y, form_sum, pair, avg, mul_sum, sum_mul]; rw [← sum_swap21]
    --> ⊢ ∑ i ∈ range M, ∑ j ∈ range M, ∑ k ∈ range B.n, B.ε k * (B.w k * χ i (B.ε k) * (B.w k * χ j (B.ε k)) * ((C.den x) (e i)) (e j)) = ∑ x_1 ∈ range M, ∑ x_2 ∈ range M, ∑ i ∈ range B.n, B.w i ^ 2 * (B.ε i * χ x_1 (B.ε i) * χ x_2 (B.ε i)) * ((C.den x) (e x_1)) (e x_2)
    repeat refine sum_congr rfl fun _ _ => ?_
    --> x✝⁴ : x✝⁵ ∈ range M;  x✝² : x✝³ ∈ range M;  x✝ : x✝¹ ∈ range B.n
    --> ⊢ B.ε x✝¹ * (B.w x✝¹ * χ x✝⁵ (B.ε x✝¹) * (B.w x✝¹ * χ x✝³ (B.ε x✝¹)) * ((C.den x) (e x✝⁵)) (e x✝³)) = B.w x✝¹ ^ 2 * (B.ε x✝¹ * χ x✝⁵ (B.ε x✝¹) * χ x✝³ (B.ε x✝¹)) * ((C.den x) (e x✝⁵)) (e x✝³)
    ring
  have n i (hi : i < M) : ‖e i‖ ≤ 2 := by
    have := (abs_le.1 (h1 i hi i hi)).2; rw [real_inner_self_eq_norm_sq, if_pos rfl] at this
    --> this : ‖e i‖ ^ 2 - 1 ≤ η
    exact le_of_sq_le_sq (by linarith) two_pos.le
  have g : |pair (C.den x) M M (fun i j => (B.avg fun t => t * χ i t * χ j t) - if i = j then ε i else 0) e e| ≤
      M * (M * η) * (2 * (2 * 2) * ⟪x, x⟫) :=
    (total_bound _ (B := 2 * (2 * 2) * ⟪x, x⟫) fun i hi j hj => (C.den_le x _ _).trans (by have := n i hi; have := n j hj; gcongr)).trans
      (mul_le_mul_of_nonneg_right (total_le h4) (by positivity))
  rw [pair_sub, diag_pair] at g
  --> g : |pair (C.den x) M M (fun i j => B.avg fun t => t * χ i t * χ j t) e e - ∑ j ∈ range M, ε j * ((C.den x) (e j)) (e j)| ≤ …
  rw [sum_add_distrib, sum_sub_distrib, ← mul_sum, c, f] at b
  --> b : 0 ≤ ∑ x_1 ∈ range B.n, B.ε x_1 * ((C.den x) (B.m x_1)) (B.m x_1) - 2 * ∑ j ∈ range M, ε j * ((C.den x) (e j)) (e j) + pair (C.den x) M M (fun i j => B.avg fun t => t * χ i t * χ j t) e e
  rw [CAR.star, CAR.star, a, map_sub]; /-> ⊢ ∑ j ∈ range M, ε j * ((C.den x) (e j)) (e j) + 2 * V * (((C.den x) d) (∑ k ∈ range B.n, B.w k • B.m k) - ((C.den x) d) (B.vec ρ)) ≤ ∑ j ∈ range B.n, B.ε j * ((C.den x) (B.m j)) (B.m j) + 2 * V * ((C.den x) d) (∑ j ∈ range B.n, B.w j • B.m j) + … -/ linarith [(abs_le.1 g).2, (abs_le.1 r).1]

/-- On the states with no excitation outside a few orbitals, the band acts as those orbitals do. -/
lemma upper (hη : M * η ≤ 1 / 2) (h1 : Near η M fun j => B.vec (φ j)) (h0 : B.avg (fun _ => 1) ≤ 1)
    (h2 : ∀ j < M, |B.avg (φ j) - v j| ≤ η)
    (h4 : ∀ i < M, ∀ j < M, |(B.avg fun t => t * φ i t * φ j t) - if i = j then ε i else 0| ≤ η) :
    ∃ e z : ℕ → O, ON M e ∧ (∀ j < M, e j ∈ B.space) ∧ (∀ k < B.n, z k ∈ B.space ∧ ∀ j < M, ⟪z k, e j⟫ = 0) ∧
      ∀ d V, ‖d‖ = 1 → ∀ x ∈ C.empty B.n z, C.star d V B.n B.ε B.w B.m x ≤
        C.star d V M ε v e x + (2 * M ^ 2 * (6 * M + 1) + 4 * |V| * M * (M + 1)) * η * ⟪x, x⟫ := by
  obtain ⟨e, on, he⟩ := h1.orthonormalise hη B.space fun _ _ => B.vec_mem _
  --> e : ℕ → O;  on : ON M e;  he : ∀ i < M, e i ∈ B.space ∧ ‖B.vec (φ i) - e i‖ ≤ ↑M * η
  set y := fun k => ∑ j ∈ range M, ⟪e j, B.m k⟫ • e j
  refine ⟨e, fun k => B.m k - y k, on, fun j hj => (he j hj).1, fun k hk => ⟨?_, fun j hj => ?_⟩, fun d V hd x hx => ?_⟩
  --> k : ℕ;  hk : k < B.n  ⊢ (fun k => B.m k - y k) k ∈ B.space
  · exact sub_mem (B.m_mem hk) (Submodule.sum_mem _ fun j hj => Submodule.smul_mem _ _ (he j (mem_range.1 hj)).1)
  --> k : ℕ;  hk : k < B.n;  j : ℕ;  hj : j < M  ⊢ ⟪(fun k => B.m k - y k) k, e j⟫ = 0
  · rw [inner_sub_left, on.coeff _ hj, real_inner_comm, sub_self]
  --> d : O;  V : ℝ;  hd : ‖d‖ = 1;  x : E;  hx : x ∈ C.empty B.n fun k => B.m k - y k
  have x0 := real_inner_self_nonneg (x := x)
  --> x0 : 0 ≤ ⟪x, x⟫
  have hy k (hk : k < B.n) σ : C.c σ (B.m k) x = C.c σ (y k) x := by
    simpa only [map_sub, LinearMap.sub_apply, sub_eq_zero] using hx k hk σ
  obtain ⟨a, ha⟩ : ∃ a : Form O, ∀ f g, a f g = ∑ k ∈ range B.n, B.ε k * (⟪f, B.m k⟫ * ⟪g, B.m k⟫) :=
    ⟨∑ k ∈ range B.n, B.ε k • (LinearMap.mul ℝ ℝ).compl₁₂ (innerₗ O (B.m k)) (innerₗ O (B.m k)), fun f g => by simp [real_inner_comm]⟩
  have ab f g : |a f g| ≤ 2 * (‖f‖ * ‖g‖) := by
    have : ∑ k ∈ range B.n, |⟪f, B.m k⟫| * |⟪g, B.m k⟫| ≤ ‖f‖ * ‖g‖ := by
      refine le_of_sq_le_sq ((sum_mul_sq_le_sq_mul_sq _ _ _).trans ?_) (by positivity)
      --> ⊢ (∑ i ∈ range B.n, |⟪f, B.m i⟫| ^ 2) * ∑ i ∈ range B.n, |⟪g, B.m i⟫| ^ 2 ≤ (‖f‖ * ‖g‖) ^ 2
      simp only [sq_abs, mul_pow]; /-> ⊢ (∑ x ∈ range B.n, ⟪f, B.m x⟫ ^ 2) * ∑ x ∈ range B.n, ⟪g, B.m x⟫ ^ 2 ≤ ‖f‖ ^ 2 * ‖g‖ ^ 2 -/ gcongr <;> exact B.on.bessel _
    rw [ha]; refine (abs_sum_le_sum_abs _ _).trans (le_trans ?_ (mul_le_mul_of_nonneg_left this two_pos.le))
    --> ⊢ ∑ i ∈ range B.n, |B.ε i * (⟪f, B.m i⟫ * ⟪g, B.m i⟫)| ≤ 2 * ∑ k ∈ range B.n, |⟪f, B.m k⟫| * |⟪g, B.m k⟫|
    rw [mul_sum]; refine sum_le_sum fun k hk => ?_
    --> k : ℕ;  hk : k ∈ range B.n  ⊢ |B.ε k * (⟪f, B.m k⟫ * ⟪g, B.m k⟫)| ≤ 2 * (|⟪f, B.m k⟫| * |⟪g, B.m k⟫|)
    have := B.bound k (mem_range.1 hk)
    --> this : 0 ≤ B.ε k ∧ B.ε k ≤ 2
    rw [abs_mul, abs_mul, abs_of_nonneg this.1]; gcongr; /-> ⊢ B.ε k ≤ 2 -/ exact this.2
  have e1 : ∑ k ∈ range B.n, B.ε k * C.den x (B.m k) (B.m k) = pair (C.den x) M M (fun i j => a (e i) (e j)) e e := by
    rw [sum_range_congr (g := fun k => B.ε k * C.den x (y k) (y k)) fun k hk => by simp only [C.den_apply, hy k hk]]
    --> ⊢ ∑ i ∈ range B.n, B.ε i * ((C.den x) (y i)) (y i) = pair (C.den x) M M (fun i j => (a (e i)) (e j)) e e
    simp only [y, form_sum, pair, ha, mul_sum, sum_mul]; rw [← sum_swap21]
    --> ⊢ ∑ i ∈ range M, ∑ j ∈ range M, ∑ k ∈ range B.n, B.ε k * (⟪e i, B.m k⟫ * ⟪e j, B.m k⟫ * ((C.den x) (e i)) (e j)) = ∑ x_1 ∈ range M, ∑ x_2 ∈ range M, ∑ i ∈ range B.n, B.ε i * (⟪e x_1, B.m i⟫ * ⟪e x_2, B.m i⟫) * ((C.den x) (e x_1)) (e x_2)
    simp only [mul_assoc]
  have e2 i (hi : i < M) j (hj : j < M) : |a (e i) (e j) - if i = j then ε i else 0| ≤ (6 * M + 1) * η := by
    have p := perturb a two_pos.le ab (by linarith) (on.norm hi) (on.norm hj) (he i hi).2 (he j hj).2
    --> p : |(a (B.vec (φ i))) (B.vec (φ j)) - (a (e i)) (e j)| ≤ 3 * (↑M * η) * 2
    have : a (B.vec (φ i)) (B.vec (φ j)) = B.avg fun t => t * φ i t * φ j t := by
      rw [ha]; refine sum_range_congr fun k hk => ?_
      --> k : ℕ;  hk : k < B.n
      --> ⊢ B.ε k * (⟪B.vec (φ i), B.m k⟫ * ⟪B.vec (φ j), B.m k⟫) = B.w k ^ 2 * (fun t => t * φ i t * φ j t) (B.ε k)
      rw [vec, vec, B.on.coeff _ hk, B.on.coeff _ hk]; /-> ⊢ B.ε k * (B.w k * φ i (B.ε k) * (B.w k * φ j (B.ε k))) = B.w k ^ 2 * (fun t => t * φ i t * φ j t) (B.ε k) -/ ring
    rw [this, abs_sub_comm] at p
    --> p : |(a (e i)) (e j) - B.avg fun t => t * φ i t * φ j t| ≤ 3 * (↑M * η) * 2
    exact (abs_sub_le _ _ _).trans ((add_le_add p (h4 i hi j hj)).trans_eq (by ring))
  have g : |pair (C.den x) M M (fun i j => a (e i) (e j) - if i = j then ε i else 0) e e| ≤ _ :=
    (total_bound _ (C.den_unit on x)).trans (mul_le_mul_of_nonneg_right (total_le e2) (by positivity))
  --> g : |pair (C.den x) M M (fun i j => (a (e i)) (e j) - if i = j then ε i else 0) e e| ≤ ↑M * (↑M * ((6 * ↑M + 1) * η)) * (2 * ⟪x, x⟫)
  rw [pair_sub, diag_pair] at g
  --> g : |pair (C.den x) M M (fun i j => (a (e i)) (e j)) e e - ∑ j ∈ range M, ε j * ((C.den x) (e j)) (e j)| ≤ …
  have e3 : C.den x d (∑ k ∈ range B.n, B.w k • B.m k) = ∑ j ∈ range M, ⟪e j, B.vec fun _ => 1⟫ * C.den x d (e j) := by
    rw [map_sum, sum_range_congr (g := fun k => B.w k * C.den x d (y k)) fun k hk => by
      --> k : ℕ;  hk : k < B.n  ⊢ ((C.den x) d) (B.w k • B.m k) = B.w k * ((C.den x) d) (y k)
      rw [map_smul, smul_eq_mul]; /-> ⊢ B.w k * ((C.den x) d) (B.m k) = B.w k * ((C.den x) d) (y k) -/ simp only [C.den_apply, hy k hk]]
    --> ⊢ ∑ i ∈ range B.n, B.w i * ((C.den x) d) (y i) = ∑ j ∈ range M, ⟪e j, B.vec fun x => 1⟫ * ((C.den x) d) (e j)
    simp only [y, vec, map_sum, map_smul, inner_sum, real_inner_smul_right, mul_sum, sum_mul]; rw [sum_comm]; /-> ⊢ ∑ y ∈ range M, ∑ x_1 ∈ range B.n, B.w x_1 * ⟪e y, B.m x_1⟫ • ((C.den x) d) (e y) = ∑ x_1 ∈ range M, ∑ i ∈ range B.n, B.w i * 1 * ⟪e x_1, B.m i⟫ * ((C.den x) d) (e x_1) -/ simp [mul_assoc]
  --> e3 : ((C.den x) d) (∑ k ∈ range B.n, B.w k • B.m k) = ∑ j ∈ range M, ⟪e j, B.vec fun x => 1⟫ * ((C.den x) d) (e j)
  have n1 : ‖B.vec fun _ => 1‖ ≤ 1 := le_of_sq_le_sq (by rw [← real_inner_self_eq_norm_sq, vec_inner]; simpa using h0) one_pos.le
  --> n1 : ‖B.vec fun x => 1‖ ≤ 1
  have e4 : ∑ j ∈ range M, V * (⟪e j, B.vec fun _ => 1⟫ * C.den x d (e j) - v j * C.den x d (e j)) ≤
      ∑ j ∈ range M, |V| * ((M * η + η) * (2 * ⟪x, x⟫)) := by
    refine sum_le_sum fun j hj => (le_abs_self _).trans ?_
    --> j : ℕ;  hj : j ∈ range M  ⊢ |…| ≤ |V| * ((↑M * η + η) * (2 * ⟪x, x⟫))
    rw [mem_range] at hj
    --> hj : j < M
    have p := (abs_real_inner_le_norm (B.vec (φ j) - e j) (B.vec fun _ => 1)).trans
      ((mul_le_of_le_one_right (norm_nonneg _) n1).trans (he j hj).2)
    --> p : |⟪B.vec (φ j) - e j, B.vec fun x => 1⟫| ≤ ↑M * η
    rw [inner_sub_left, vec_inner, abs_sub_comm] at p; simp only [mul_one] at p
    --> p : |⟪e j, B.vec fun x => 1⟫ - B.avg fun t => φ j t| ≤ ↑M * η
    have p := (abs_sub_le _ _ _).trans (add_le_add p (h2 j hj))
    --> p : |⟪e j, B.vec fun x => 1⟫ - v j| ≤ ↑M * η + η
    rw [← sub_mul, abs_mul, abs_mul]
    --> ⊢ |V| * (|⟪e j, B.vec fun x => 1⟫ - v j| * |((C.den x) d) (e j)|) ≤ |V| * ((↑M * η + η) * (2 * ⟪x, x⟫))
    exact mul_le_mul_of_nonneg_left (mul_le_mul p (by simpa only [hd, on.norm hj, mul_one] using C.den_le x d (e j))
      (abs_nonneg _) ((abs_nonneg _).trans p)) (abs_nonneg _)
  --> e4 : ∑ j ∈ range M, V * (⟪e j, B.vec fun x => 1⟫ * ((C.den x) d) (e j) - v j * ((C.den x) d) (e j)) ≤ ∑ j ∈ range M, |V| * ((↑M * η + η) * (2 * ⟪x, x⟫))
  rw [← mul_sum, sum_sub_distrib, sum_const, card_range, nsmul_eq_mul] at e4
  --> e4 : V * (∑ x_1 ∈ range M, ⟪e x_1, B.vec fun x => 1⟫ * ((C.den x) d) (e x_1) - ∑ x_1 ∈ range M, v x_1 * ((C.den x) d) (e x_1)) ≤ ↑M * (|V| * ((↑M * η + η) * (2 * ⟪x, x⟫)))
  rw [CAR.star, CAR.star, e1, e3]; simp only [map_sum, map_smul, smul_eq_mul]
  --> ⊢ pair (C.den x) M M (fun i j => (a (e i)) (e j)) e e + 2 * V * ∑ j ∈ range M, ⟪e j, B.vec fun x => 1⟫ * ((C.den x) d) (e j) ≤ ∑ j ∈ range M, ε j * ((C.den x) (e j)) (e j) + 2 * V * ∑ x_1 ∈ range M, v x_1 * ((C.den x) d) (e x_1) + …
  linarith [(abs_le.1 g).2]
end Band

/-- The impurity, then `M` levels above the Fermi level, then their mirror images. -/
def starK (M : ℕ) (level V : ℝ) (ε v : ℕ → ℝ) (i j : ℕ) : ℝ :=
  if i = j then (if i = 0 then level else if i - 1 < M then ε (i - 1) else -ε (i - 1 - M))
  else if i = 0 ∨ j = 0 then V * v ((i + j - 1) % M) else 0

lemma Rotation.both {M η err K Q level V} {ε v : ℕ → ℝ} (R : Rotation (M + M) η err K (starK M level V ε v) Q) (C : CAR O E)
    {e e' : ℕ → O} {d : O} (h : Near η M e) (h' : Near η M e') (hp : ∀ i < M, ∀ j < M, ⟪e i, e' j⟫ = 0)
    (S : Submodule ℝ O) (hS : ∀ i < M, e i ∈ S ∧ e' i ∈ S) (hd : ⟪d, d⟫ = 1) (dS : ∀ f ∈ S, ⟪d, f⟫ = 0) :
    ∃ g, ON (M + M + 1) (cons d g) ∧ (∀ i < M + M, g i ∈ S) ∧ ∀ x,
      |level * C.den x d d + C.star d V M ε v e x + C.dual.star d (-V) M ε v e' x - 2 * (∑ j ∈ range M, ε j) * ⟪x, x⟫
        - pair (C.den x) (M + M + 1) (M + M + 1) K (cons d g) (cons d g)| ≤ (err + 2 * η * ∑ j ∈ range M, |ε j|) * ⟪x, x⟫ := by
  set u : ℕ → O := fun i => if i < M then e i else e' (i - M)
  obtain ⟨g, g1, g2, g3⟩ := R.use C (u := u) (fun i hi j hj => by
    --> i : ℕ;  hi : i < M + M;  j : ℕ;  hj : j < M + M  ⊢ |⟪u i, u j⟫ - if i = j then 1 else 0| ≤ η
    by_cases a : i < M <;> by_cases b : j < M <;> simp only [u, a, b, if_true, if_false]
    --> a : i < M;  b : j < M  ⊢ |⟪e i, e j⟫ - if i = j then 1 else 0| ≤ η
    · exact h i a j b
    --> a : i < M;  b : ¬j < M  ⊢ |⟪e i, e' (j - M)⟫ - if i = j then 1 else 0| ≤ η
    · rw [hp i a _ (by omega), if_neg (by omega)]; /-> ⊢ |0 - 0| ≤ η -/ simpa using R.pos
    --> a : ¬i < M;  b : j < M  ⊢ |⟪e' (i - M), e j⟫ - if i = j then 1 else 0| ≤ η
    · rw [real_inner_comm, hp j b _ (by omega), if_neg (by omega)]; simpa using R.pos
    --> a : ¬i < M;  b : ¬j < M  ⊢ |⟪e' (i - M), e' (j - M)⟫ - if i = j then 1 else 0| ≤ η
    · simpa only [show i - M = j - M ↔ i = j by omega] using h' (i - M) (by omega) (j - M) (by omega)) S
    (fun i hi => by simp only [u]; split_ifs with a; exacts [(hS i a).1, (hS _ (by omega)).2]) hd dS
  --> g : ℕ → O;  g1 : ON (M + M + 1) (cons d g);  g2 : ∀ i < M + M, g i ∈ S
  --> g3 : ∀ (x : E), |pair (C.den x) (M + M + 1) (M + M + 1) (starK M level V ε v) (cons d u) (cons d u) - pair (C.den x) (M + M + 1) (M + M + 1) K (cons d g) (cons d g)| ≤ err * ⟪x, x⟫
  refine ⟨g, g1, g2, fun x => ?_⟩
  --> x : E
  have x0 := real_inner_self_nonneg (x := x)
  --> x0 : 0 ≤ ⟪x, x⟫
  have a : pair (C.den x) (M + M + 1) (M + M + 1) (starK M level V ε v) (cons d u) (cons d u) = level * C.den x d d +
      ∑ i ∈ range (M + M), ((if i < M then ε i else -ε (i - M)) * C.den x (u i) (u i) + 2 * V * (v (i % M) * C.den x d (u i))) := by
    simp only [pair, sum_range_succ']
    --> ⊢ ∑ k ∈ range (M + M), (∑ k_1 ∈ range (M + M), starK M level V ε v (k + 1) (k_1 + 1) * ((C.den x) (cons d u (k + 1))) (cons d u (k_1 + 1)) + starK M level V ε v (k + 1) 0 * ((C.den x) (cons d u (k + 1))) (cons d u 0)) + (∑ k ∈ range (M + M), starK M level V ε v 0 (k + 1) * ((C.den x) (cons d u 0)) (cons d u (k + 1)) + starK M level V ε v 0 0 * ((C.den x) (cons d u 0)) (cons d u 0)) = …
    rw [← add_assoc, ← sum_add_distrib, add_comm]; refine congrArg₂ _ rfl (sum_range_congr fun i hi => ?_)
    --> i : ℕ;  hi : i < M + M
    --> ⊢ ∑ k ∈ range (M + M), starK M level V ε v (i + 1) (k + 1) * ((C.den x) (cons d u (i + 1))) (cons d u (k + 1)) + starK M level V ε v (i + 1) 0 * ((C.den x) (cons d u (i + 1))) (cons d u 0) + starK M level V ε v 0 (i + 1) * ((C.den x) (cons d u 0)) (cons d u (i + 1)) = … + …
    rw [sum_eq_single_of_mem i (mem_range.2 hi) fun j _ h => by simp [starK, h.symm]]
    --> ⊢ starK M level V ε v (i + 1) (i + 1) * ((C.den x) (cons d u (i + 1))) (cons d u (i + 1)) + … + … = …
    simp [-ite_mul, starK, C.den_symm x (u i) d]; /-> ⊢ … + V * v (i % M) * ((C.den x) d) (u i) + V * v (i % M) * ((C.den x) d) (u i) = (if i < M then ε i else -ε (i - M)) * ((C.den x) (u i)) (u i) + … -/ ring
  rw [sum_range_add, ← sum_add_distrib] at a
  --> a : … = level * ((C.den x) d) d + ∑ x_1 ∈ range M, ((if x_1 < M then ε x_1 else -ε (x_1 - M)) * ((C.den x) (u x_1)) (u x_1) + 2 * V * (v (x_1 % M) * ((C.den x) d) (u x_1)) + ((if M + x_1 < M then ε (M + x_1) else -ε (M + x_1 - M)) * ((C.den x) (u (M + x_1))) (u (M + x_1)) + 2 * V * (v ((M + x_1) % M) * ((C.den x) d) (u (M + x_1)))))
  have b : C.star d V M ε v e x + C.dual.star d (-V) M ε v e' x - 2 * (∑ j ∈ range M, ε j) * ⟪x, x⟫ + level * C.den x d d =
      pair (C.den x) (M + M + 1) (M + M + 1) (starK M level V ε v) (cons d u) (cons d u) +
        ∑ j ∈ range M, 2 * ⟪x, x⟫ * (ε j * (⟪e' j, e' j⟫ - 1)) := by
    rw [a, add_comm _ (level * _), add_assoc (level * _)]; refine congrArg _ ?_
    --> ⊢ … = ∑ x_1 ∈ range M, ((if x_1 < M then ε x_1 else -ε (x_1 - M)) * ((C.den x) (u x_1)) (u x_1) + 2 * V * (v (x_1 % M) * ((C.den x) d) (u x_1)) + ((if M + x_1 < M then ε (M + x_1) else -ε (M + x_1 - M)) * ((C.den x) (u (M + x_1))) (u (M + x_1)) + 2 * V * (v ((M + x_1) % M) * ((C.den x) d) (u (M + x_1))))) + …
    simp only [CAR.star, map_sum, map_smul, smul_eq_mul, mul_sum, sum_mul, ← sum_add_distrib, ← sum_sub_distrib]
    --> ⊢ ∑ x_1 ∈ range M, (ε x_1 * ((C.den x) (e x_1)) (e x_1) + 2 * V * (v x_1 * ((C.den x) d) (e x_1)) + (ε x_1 * ((C.dual.den x) (e' x_1)) (e' x_1) + 2 * -V * (v x_1 * ((C.dual.den x) d) (e' x_1))) - 2 * ε x_1 * ⟪x, x⟫) = ∑ x_1 ∈ range M, (… + … + 2 * ⟪x, x⟫ * (ε x_1 * (⟪e' x_1, e' x_1⟫ - 1)))
    refine sum_range_congr fun j hj => ?_
    --> j : ℕ;  hj : j < M  ⊢ (long)
    simp [u, hj, Nat.mod_eq_of_lt hj, C.den_dual, dS _ (hS j hj).2]; /-> ⊢ ε j * ((C.den x) (e j)) (e j) + 2 * V * (v j * ((C.den x) d) (e j)) + (ε j * (2 * ‖e' j‖ ^ 2 * ‖x‖ ^ 2 - ((C.den x) (e' j)) (e' j)) + 2 * V * (v j * ((C.den x) d) (e' j))) - 2 * ε j * ‖x‖ ^ 2 = ε j * ((C.den x) (e j)) (e j) + 2 * V * (v j * ((C.den x) d) (e j)) + (-(ε j * ((C.den x) (e' j)) (e' j)) + 2 * V * (v j * ((C.den x) d) (e' j))) + 2 * ‖x‖ ^ 2 * (ε j * (‖e' j‖ ^ 2 - 1)) -/ ring
  have c : |∑ j ∈ range M, 2 * ⟪x, x⟫ * (ε j * (⟪e' j, e' j⟫ - 1))| ≤ ∑ j ∈ range M, 2 * ⟪x, x⟫ * (|ε j| * η) := by
    refine (abs_sum_le_sum_abs _ _).trans (sum_le_sum fun j hj => ?_)
    --> j : ℕ;  hj : j ∈ range M  ⊢ |2 * ⟪x, x⟫ * (ε j * (⟪e' j, e' j⟫ - 1))| ≤ 2 * ⟪x, x⟫ * (|ε j| * η)
    rw [mem_range] at hj
    --> hj : j < M
    rw [abs_mul, abs_of_nonneg (by positivity), abs_mul]; gcongr; /-> ⊢ |⟪e' j, e' j⟫ - 1| ≤ η -/ simpa using h' j hj j hj
  rw [← mul_sum _ (fun j => |ε j| * η), ← sum_mul] at c
  --> c : |∑ j ∈ range M, 2 * ⟪x, x⟫ * (ε j * (⟪e' j, e' j⟫ - 1))| ≤ 2 * ⟪x, x⟫ * ((∑ i ∈ range M, |ε i|) * η)
  have c := abs_le.1 c; have g := abs_le.1 (g3 x)
  --> g1 : ON (M + M + 1) (cons d g✝);  g2 : ∀ i < M + M, g✝ i ∈ S
  --> g3 : ∀ (x : E), |… - pair (C.den x) (M + M + 1) (M + M + 1) K (cons d g✝) (cons d g✝)| ≤ err * ⟪x, x⟫
  --> c : -(2 * ⟪x, x⟫ * ((∑ i ∈ range M, |ε i|) * η)) ≤ … ∧ ∑ j ∈ range M, 2 * ⟪x, x⟫ * (ε j * (⟪e' j, e' j⟫ - 1)) ≤ …
  --> g : -(err * ⟪x, x⟫) ≤ pair (C.den x) (M + M + 1) (M + M + 1) (starK M level V ε v) (cons d u) (cons d u) - pair (C.den x) (M + M + 1) (M + M + 1) K (cons d g✝) (cons d g✝) ∧ pair (C.den x) (M + M + 1) (M + M + 1) (starK M level V ε v) (cons d u) (cons d u) - pair (C.den x) (M + M + 1) (M + M + 1) K (cons d g✝) (cons d g✝) ≤ err * ⟪x, x⟫
  --> ⊢ |… - pair (C.den x) (M + M + 1) (M + M + 1) K (cons d g✝) (cons d g✝)| ≤ …
  rw [abs_le]; constructor <;> linarith [c.1, c.2, g.1, g.2]

end AIM
end

/-! # The finite model: all steps in a row -/
noncomputable section
namespace AIM
open Finset
open scoped RealInnerProductSpace

variable {O E : Type} [NormedAddCommGroup O] [InnerProductSpace ℝ O]
  [NormedAddCommGroup E] [InnerProductSpace ℝ E]

/-- Orbitals `0, …, N`, of which `0` is the impurity. The hopping between `m < n` is `rho m * w n`,
and `r n` is a constant that makes the energy of the orbitals from `n` on nonnegative. -/
structure Model where
  N : ℕ
  U : ℝ
  (eps rho w r : ℕ → ℝ)

namespace Model
variable (H : Model) (C : CAR O E) (g : ℕ → O)
def K (m n : ℕ) : ℝ := if m = n then H.eps m else H.rho (min m n) * H.w (max m n)
def nu (n : ℕ) : ℝ := √(∑ i ∈ range (H.N + 1 - n), H.w (n + i) ^ 2)
def par (n : ℕ) : Par := ⟨H.w n / H.nu n, H.nu (n + 1) / H.nu n, H.eps n, H.rho n * H.nu (n + 1),
  if n = 0 then H.U else 0, H.r n - H.r (n + 1)⟩
def win (n : ℕ) : O := (H.nu n)⁻¹ • ∑ i ∈ Ico n (H.N + 1), H.w i • g i
def rest (n : ℕ) : Form E := ∑ m ∈ Ico n H.N, C.term (H.par m) (g m) (H.win g (m + 1))
def energy (x : E) : ℝ := pair (C.den x) (H.N + 1) (H.N + 1) H.K g g + H.r 0 * ⟪x, x⟫ + H.U * C.dbl (g 0) x x

structure Good : Prop where
  pos : 0 < H.N
  w : 0 < H.w H.N
  eps : H.eps H.N = 0
  r : H.r H.N = 0
  tail : ∀ n < H.N, n = 0 ∨ ∃ P : ℕ → ℕ → ℝ, PSD (H.N + 1 - n) P ∧
    PSD (H.N + 1 - n) (fun i j => H.K (n + i) (n + j) + P i j) ∧ 2 * ∑ i ∈ range (H.N + 1 - n), P i i ≤ H.r n

lemma nu_sq (n) : H.nu n ^ 2 = ∑ i ∈ Ico n (H.N + 1), H.w i ^ 2 := by
  rw [nu, Real.sq_sqrt (by positivity), sum_Ico_eq_sum_range]

variable {H g}
lemma Good.nu_pos (h : H.Good) {n} (hn : n ≤ H.N) : 0 < H.nu n := by
  refine Real.sqrt_pos.2 (sum_pos' (fun _ _ => sq_nonneg _) ⟨H.N - n, mem_range.2 (by omega), ?_⟩)
  --> ⊢ 0 < H.w (n + (H.N - n)) ^ 2
  rw [Nat.add_sub_cancel' hn]; /-> ⊢ 0 < H.w H.N ^ 2 -/ exact pow_pos h.w 2

lemma Good.win_step (h : H.Good) {n} (hn : n < H.N) : H.win g n = (H.par n).c • g n + (H.par n).s • H.win g (n + 1) := by
  have := h.nu_pos hn.le; have := h.nu_pos (n := n + 1) hn
  --> this✝ : 0 < H.nu n;  this : 0 < H.nu (n + 1)
  simp only [win, par]; rw [sum_eq_sum_Ico_succ_bot (by omega)]
  --> ⊢ (H.nu n)⁻¹ • (H.w n • g n + ∑ k ∈ Ico (n + 1) (H.N + 1), H.w k • g k) = (H.w n / H.nu n) • g n + (H.nu (n + 1) / H.nu n) • (H.nu (n + 1))⁻¹ • ∑ i ∈ Ico (n + 1) (H.N + 1), H.w i • g i
  match_scalars <;> field_simp
lemma rest_step {n} (hn : n < H.N) : H.rest C g n = C.term (H.par n) (g n) (H.win g (n + 1)) + H.rest C g (n + 1) :=
  sum_eq_sum_Ico_succ_bot hn _

lemma win_perp (hg : ON (H.N + 1) g) {m n} (h : m < n) : ⟪H.win g n, g m⟫ = 0 := by
  rw [win, real_inner_smul_left, sum_inner, sum_eq_zero, mul_zero]
  --> ⊢ ∀ x ∈ Ico n (H.N + 1), ⟪H.w x • g x, g m⟫ = 0
  intro i hi; rw [mem_Ico] at hi
  --> i : ℕ;  hi : n ≤ i ∧ i < H.N + 1  ⊢ ⟪H.w i • g i, g m⟫ = 0
  rw [real_inner_smul_left, hg i hi.2 m (by omega), if_neg (by omega), mul_zero]

lemma Good.rest_self (h : H.Good) {n} (hn : n ≤ H.N) (x : E) : H.rest C g n x x =
    ∑ i ∈ Ico n (H.N + 1), ∑ j ∈ Ico n (H.N + 1), H.K i j * C.den x (g i) (g j) + H.r n * ⟪x, x⟫
      + (if n = 0 then H.U else 0) * C.dbl (g n) x x := by
  induction hn using Nat.decreasingInduction with
  --> ⊢ ((H.rest C g H.N) x) x = ∑ i ∈ Ico H.N (H.N + 1), ∑ j ∈ Ico H.N (H.N + 1), H.K i j * ((C.den x) (g i)) (g j) + H.r H.N * ⟪x, x⟫ + (if H.N = 0 then H.U else 0) * ((C.dbl (g H.N)) x) x
  | self => simp [rest, K, h.eps, h.r, h.pos.ne']
  | of_succ n hn ih =>
    --> hn : n < H.N
    --> ih : ((H.rest C g (n + 1)) x) x = ∑ i ∈ Ico (n + 1) (H.N + 1), ∑ j ∈ Ico (n + 1) (H.N + 1), H.K i j * ((C.den x) (g i)) (g j) + H.r (n + 1) * ⟪x, x⟫ + (if n + 1 = 0 then H.U else 0) * ((C.dbl (g (n + 1))) x) x
    have p := (h.nu_pos (n := n + 1) hn).ne'
    --> p : H.nu (n + 1) ≠ 0
    have e1 : ∑ j ∈ Ico (n + 1) (H.N + 1), H.K j n * C.den x (g j) (g n) =
        H.rho n * H.nu (n + 1) * C.den x (H.win g (n + 1)) (g n) := by
      simp only [win, LinearMap.map_smul₂, LinearMap.map_sum₂, smul_eq_mul, mul_sum]
      --> ⊢ … = ∑ i ∈ Ico (n + 1) (H.N + 1), H.rho n * H.nu (n + 1) * ((H.nu (n + 1))⁻¹ * (H.w i * ((C.den x) (g i)) (g n)))
      refine sum_congr rfl fun j hj => ?_
      --> j : ℕ;  hj : j ∈ Ico (n + 1) (H.N + 1)
      --> ⊢ H.K j n * ((C.den x) (g j)) (g n) = H.rho n * H.nu (n + 1) * ((H.nu (n + 1))⁻¹ * (H.w j * ((C.den x) (g j)) (g n)))
      rw [mem_Ico] at hj
      --> hj : n + 1 ≤ j ∧ j < H.N + 1
      rw [K, if_neg (by omega), min_eq_right (by omega), max_eq_left (by omega)]; /-> ⊢ H.rho n * H.w j * ((C.den x) (g j)) (g n) = … -/ field_simp
    have e2 j : H.K n j * C.den x (g n) (g j) = H.K j n * C.den x (g j) (g n) := by
      rw [C.den_symm]; /-> ⊢ H.K n j * ((C.den x) (g j)) (g n) = H.K j n * ((C.den x) (g j)) (g n) -/ by_cases e : n = j <;> simp [K, e, eq_comm, min_comm, max_comm]
    rw [rest_step C hn, LinearMap.add_apply, LinearMap.add_apply, ih]
    --> ⊢ ((C.term (H.par n) (g n) (H.win g (n + 1))) x) x + (∑ i ∈ Ico (n + 1) (H.N + 1), ∑ j ∈ Ico (n + 1) (H.N + 1), H.K i j * ((C.den x) (g i)) (g j) + H.r (n + 1) * ⟪x, x⟫ + (if n + 1 = 0 then H.U else 0) * ((C.dbl (g (n + 1))) x) x) = …
    simp only [sum_eq_sum_Ico_succ_bot (show n < H.N + 1 by omega), sum_add_distrib]
    --> ⊢ … = H.K n n * ((C.den x) (g n)) (g n) + ∑ j ∈ Ico (n + 1) (H.N + 1), H.K n j * ((C.den x) (g n)) (g j) + (∑ x_1 ∈ Ico (n + 1) (H.N + 1), H.K x_1 n * ((C.den x) (g x_1)) (g n) + ∑ i ∈ Ico (n + 1) (H.N + 1), ∑ j ∈ Ico (n + 1) (H.N + 1), H.K i j * ((C.den x) (g i)) (g j)) + H.r n * ⟪x, x⟫ + …
    rw [sum_congr rfl fun j _ => e2 j, e1, show H.K n n = H.eps n from if_pos rfl]
    --> ⊢ … = H.eps n * ((C.den x) (g n)) (g n) + H.rho n * H.nu (n + 1) * ((C.den x) (H.win g (n + 1))) (g n) + (H.rho n * H.nu (n + 1) * ((C.den x) (H.win g (n + 1))) (g n) + …) + H.r n * ⟪x, x⟫ + …
    simp only [CAR.term, par, LinearMap.add_apply, LinearMap.smul_apply, smul_eq_mul, C.hp_self, ip_apply, Nat.succ_ne_zero, if_false]
    ring

lemma Good.rest_zero (h : H.Good) (x : E) : H.rest C g 0 x x = H.energy C g x := by
  rw [h.rest_self C (Nat.zero_le _), ← range_eq_Ico]; /-> ⊢ ∑ i ∈ range (H.N + 1), ∑ j ∈ range (H.N + 1), H.K i j * ((C.den x) (g i)) (g j) + H.r 0 * ⟪x, x⟫ + (if 0 = 0 then H.U else 0) * ((C.dbl (g 0)) x) x = H.energy C g x -/ rfl

lemma Good.site (h : H.Good) (hg : ON (H.N + 1) g) {n} (hn : n < H.N) :
    C.Site (H.par n) (g n) (H.win g (n + 1)) (H.rest C g (n + 1)) where
  gg := (hg n (by omega) n (by omega)).trans (if_pos rfl)
  bb := by
    --> ⊢ ⟪H.win g (n + 1), H.win g (n + 1)⟫ = 1
    have p := (h.nu_pos (n := n + 1) hn).ne'
    --> p : H.nu (n + 1) ≠ 0
    have : ip (∑ i ∈ Ico (n + 1) (H.N + 1), H.w i • g i) (∑ i ∈ Ico (n + 1) (H.N + 1), H.w i • g i) = H.nu (n + 1) ^ 2 := by
      rw [form_sum, nu_sq]; refine sum_congr rfl fun i hi => ?_
      --> i : ℕ;  hi : i ∈ Ico (n + 1) (H.N + 1)
      --> ⊢ ∑ j ∈ Ico (n + 1) (H.N + 1), H.w i * H.w j * (ip (g i)) (g j) = H.w i ^ 2
      rw [sum_congr rfl fun j hj => by rw [ip_apply, hg i (mem_Ico.1 hi).2 j (mem_Ico.1 hj).2]]
      --> ⊢ (∑ j ∈ Ico (n + 1) (H.N + 1), H.w i * H.w j * if i = j then 1 else 0) = H.w i ^ 2
      simp only [mul_ite, mul_one, mul_zero, sum_ite_eq, hi, if_true, sq]
    rw [win, real_inner_smul_left, real_inner_smul_right, ← ip_apply, this]; /-> ⊢ (H.nu (n + 1))⁻¹ * ((H.nu (n + 1))⁻¹ * H.nu (n + 1) ^ 2) = 1 -/ field_simp
  bg := win_perp hg (by simp)
  cs := by
    --> ⊢ (H.par n).c ^ 2 + (H.par n).s ^ 2 = 1
    have p := (h.nu_pos hn.le).ne'
    --> p : H.nu n ≠ 0
    simp only [par]; field_simp
    --> ⊢ H.w n ^ 2 + H.nu (n + 1) ^ 2 = H.nu n ^ 2
    rw [nu_sq, nu_sq, sum_eq_sum_Ico_succ_bot (show n < H.N + 1 by omega)]
  comm := by
    --> ⊢ H.rest C g (n + 1) ∈ C.Comm (g n)
    refine Submodule.sum_mem _ fun m hm => ?_
    --> m : ℕ;  hm : m ∈ Ico (n + 1) H.N  ⊢ C.term (H.par m) (g m) (H.win g (m + 1)) ∈ C.Comm (g n)
    rw [mem_Ico] at hm
    --> hm : n + 1 ≤ m ∧ m < H.N
    have : ⟪g m, g n⟫ = 0 := (hg m (by omega) n (by omega)).trans (if_neg (by omega))
    refine add_mem (add_mem (add_mem ?_ ?_) ?_) ?_ <;> apply Submodule.smul_mem
    --> ⊢ C.hp (g m) (g m) ∈ C.Comm (g n)
    exacts [C.hp_comm this this, C.hp_comm (win_perp hg (by omega)) this, C.dbl_comm this, C.ip_comm _]
  pos x := by
    --> ⊢ 0 ≤ ((H.rest C g (n + 1)) x) x
    by_cases e : n + 1 = H.N
    --> e : n + 1 = H.N
    · simp [rest, e]
    --> e : ¬n + 1 = H.N
    obtain ⟨P, p1, p2, p3⟩ := (h.tail (n + 1) (by omega)).resolve_left (by simp)
    --> P : ℕ → ℕ → ℝ;  p1 : PSD (H.N + 1 - (n + 1)) P
    --> p2 : PSD (H.N + 1 - (n + 1)) fun i j => H.K (n + 1 + i) (n + 1 + j) + P i j
    --> p3 : 2 * ∑ i ∈ range (H.N + 1 - (n + 1)), P i i ≤ H.r (n + 1)
    have := C.free_bound (g := fun i => g (n + 1 + i)) (fun i hi j hj => by rw [hg _ (by omega) _ (by omega)]; simp) p1 p2 x
    --> this : 0 ≤ (pair (C.den x) (H.N + 1 - (n + 1)) (H.N + 1 - (n + 1)) (fun i j => H.K (n + 1 + i) (n + 1 + j)) (fun i => g (n + 1 + i)) fun i => g (n + 1 + i)) + (2 * ∑ i ∈ range (H.N + 1 - (n + 1)), P i i) * ⟪x, x⟫
    rw [h.rest_self C hn]
    --> ⊢ 0 ≤ ∑ i ∈ Ico n.succ (H.N + 1), ∑ j ∈ Ico n.succ (H.N + 1), H.K i j * ((C.den x) (g i)) (g j) + H.r n.succ * ⟪x, x⟫ + (if n.succ = 0 then H.U else 0) * ((C.dbl (g n.succ)) x) x
    simp only [sum_Ico_eq_sum_range, Nat.succ_ne_zero, if_false, pair, Nat.succ_eq_add_one] at this ⊢
    --> this : 0 ≤ ∑ x_1 ∈ range (H.N + 1 - (n + 1)), ∑ x_2 ∈ range (H.N + 1 - (n + 1)), H.K (n + 1 + x_1) (n + 1 + x_2) * ((C.den x) (g (n + 1 + x_1))) (g (n + 1 + x_2)) + …
    --> ⊢ 0 ≤ ∑ k ∈ range (H.N + 1 - (n + 1)), ∑ k_1 ∈ range (H.N + 1 - (n + 1)), H.K (n + 1 + k) (n + 1 + k_1) * ((C.den x) (g (n + 1 + k))) (g (n + 1 + k_1)) + H.r (n + 1) * ⟪x, x⟫ + 0 * ((C.dbl (g (n + 1))) x) x
    nlinarith [real_inner_self_nonneg (x := x)]

lemma first_block {A} {m : ℕ → ℕ} (hA : 16 < A) (h0 : ∀ a < A, m a = if a = 1 then 1 else 0) (M f R ψ) {k} (hk : k < 4) :
    C.Qop A m M f R ψ k = if k % 3 = 0 then M 1 0 0 * C.Phi f R k 1 (ψ 1 0) (ψ 1 0) else 0 := by
  rw [CAR.Qop, sum_eq_single_of_mem 1 (mem_range.2 (by omega)) fun a ha h => by simp [h0 a (mem_range.1 ha), h]]
  --> ⊢ pair (C.Phi f R k (1 % 16)) (m 1) (m (1 + sh (k % 3))) (M 1) (ψ 1) (ψ (1 + sh (k % 3))) = …
  interval_cases k <;> simp [sh, h0 1 (by omega), h0 2 (by omega), h0 16 hA, pair]

theorem Good.lower (h : H.Good) {A} {m : ℕ → ℕ → ℕ} {G : ℕ → ℕ → ℕ → ℕ → ℝ} {X : ℕ → ℕ → ℕ → ℕ → ℕ → ℕ → ℝ} {W : ℕ → _}
    (hm : ∀ n < H.N + 1, Sectors 2 A (m n)) (hG : ∀ n a i j, G n a i j = G n a j i)
    (hs : ∀ n < H.N, LowerStep A (H.par n) (m n) (m (n + 1)) (G n) (G (n + 1)) (X n) (X (n + 1)) (W n))
    (hA : 16 < A) (m0 : ∀ a < A, m 0 a = if a = 1 then 1 else 0) (G0 : G 0 1 0 0 = 1) (X0 : ∀ b r s i j, X 0 b r s i j = 0)
    (mN : ∀ a < A, m H.N a = 0) (hg : ON (H.N + 1) g) (x : E) : 0 ≤ H.energy C g x := by
  have key n (hn : n ≤ H.N) : ∀ ψ, 0 ≤ C.Qx A (m n) (X n) (H.win g n) ψ + C.Qop A (m n) (G n) (H.win g n) (H.rest C g n) ψ 3 := by
    induction hn using Nat.decreasingInduction with
    | self =>
      --> ⊢ ∀ (ψ : ℕ → ℕ → ℕ → E), 0 ≤ C.Qx A (m H.N) (X H.N) (H.win g H.N) ψ + C.Qop A (m H.N) (G H.N) (H.win g H.N) (H.rest C g H.N) ψ 3
      refine fun ψ => add_nonneg (sum_nonneg fun a ha => ?_) (sum_nonneg fun a ha => ?_) <;> rw [mem_range] at ha
      --> ψ : ℕ → ℕ → ℕ → E;  a : ℕ;  ha : a < A
      --> ⊢ 0 ≤ ∑ r ∈ range 4, ∑ s ∈ range 4, pair (mult ip (a % 16)) (size (m H.N) a r) (size (m H.N) a s) (X H.N a r s) (C.ext (H.win g H.N) ψ a r) (C.ext (H.win g H.N) ψ a s)
      · simp [size, fun s => mN (a - sh s) (by omega)]
      --> ψ : ℕ → ℕ → ℕ → E;  a : ℕ;  ha : a < A
      --> ⊢ 0 ≤ pair (C.Phi (H.win g H.N) (H.rest C g H.N) 3 (a % 16)) (m H.N a) (m H.N (a + sh (3 % 3))) (G H.N a) (ψ a) (ψ (a + sh (3 % 3)))
      · simp [mN a ha]
    | of_succ n hn ih =>
      --> hn : n < H.N
      --> ih : ∀ (ψ : ℕ → ℕ → ℕ → E), 0 ≤ C.Qx A (m (n + 1)) (X (n + 1)) (H.win g (n + 1)) ψ + C.Qop A (m (n + 1)) (G (n + 1)) (H.win g (n + 1)) (H.rest C g (n + 1)) ψ 3
      intro ψ
      --> ψ : ℕ → ℕ → ℕ → E
      obtain ⟨ψ', h'⟩ := (h.site C hg hn).lower (hm n (by omega)) (hG n) (hG (n + 1)) (hs n hn) ψ
      --> ψ' : ℕ → ℕ → ℕ → E
      --> h' : C.Qx A (m (n + 1)) (X (n + 1)) (H.win g (n + 1)) ψ' + C.Qop A (m (n + 1)) (G (n + 1)) (H.win g (n + 1)) (H.rest C g (n + 1)) ψ' 3 ≤ C.Qx A (m n) (X n) ((H.par n).c • g n + (H.par n).s • H.win g (n + 1)) ψ + C.Qop A (m n) (G n) ((H.par n).c • g n + (H.par n).s • H.win g (n + 1)) (C.term (H.par n) (g n) (H.win g (n + 1)) + H.rest C g (n + 1)) ψ 3
      rw [h.win_step hn, rest_step C hn]; /-> ⊢ 0 ≤ C.Qx A (m n) (X n) ((H.par n).c • g n + (H.par n).s • H.win g (n + 1)) ψ + C.Qop A (m n) (G n) ((H.par n).c • g n + (H.par n).s • H.win g (n + 1)) (C.term (H.par n) (g n) (H.win g (n + 1)) + H.rest C g (n + 1)) ψ 3 -/ exact (ih ψ').trans h'
  have := key 0 (Nat.zero_le _) fun _ _ _ => x
  --> this : 0 ≤ (C.Qx A (m 0) (X 0) (H.win g 0) fun x_1 x_2 x_3 => x) + C.Qop A (m 0) (G 0) (H.win g 0) (H.rest C g 0) (fun x_1 x_2 x_3 => x) 3
  rw [first_block C hA m0 _ _ _ _ (by simp)] at this
  --> this : 0 ≤ … + if 3 % 3 = 0 then G 0 1 0 0 * ((C.Phi (H.win g 0) (H.rest C g 0) 3 1) fun x_1 => x) fun x_1 => x else 0
  simpa [CAR.Qx, pair, X0, G0, CAR.Phi, mult_apply, h.rest_zero C (g := g)] using this

theorem Good.upper (h : H.Good) {A a₀} {m : ℕ → ℕ → ℕ} {Op : ℕ → ℕ → ℕ → ℕ → ℕ → ℝ} {V : ℕ → _}
    (hm : ∀ n < H.N + 1, Sectors 2 A (m n)) (hG : ∀ n a i j, Op n a 3 i j = Op n a 3 j i)
    (hs : ∀ n < H.N, UpperStep A (H.par n) (m n) (m (n + 1)) (Op n) (Op (n + 1)) (V n))
    (hA : 16 < A) (m0 : ∀ a < A, m 0 a = if a = 1 then 1 else 0) (G0 : Op 0 1 3 0 0 = 1) (H0 : Op 0 1 0 0 0 = 0)
    (a1 : a₀ < A) (a2 : 0 < m H.N a₀) (HN : Op H.N a₀ 0 0 0 < 0) (hg : ON (H.N + 1) g)
    (T : Submodule ℝ E) (hc : ∀ n < H.N, ∀ σ, ∀ x ∈ T, C.c σ (g n) x ∈ T) (hd : ∀ n < H.N, ∀ σ, ∀ x ∈ T, C.d σ (g n) x ∈ T)
    (hT : ∃ x ∈ T, x ≠ 0) : ∃ x ∈ T, H.energy C g x < 0 := by
  have key n (hn : n ≤ H.N) : ∃ ψ : ℕ → ℕ → ℕ → E, (∀ a k μ, ψ a k μ ∈ T ⊓ C.empty n g) ∧
      ∑ k ∈ range 4, C.Qop A (m n) (Op n · k) (H.win g n) (H.rest C g n) ψ k < 0 := by
    induction hn using Nat.decreasingInduction with
    | self =>
      --> ⊢ ∃ ψ, (∀ (a k μ : ℕ), ψ a k μ ∈ T ⊓ C.empty H.N g) ∧ ∑ k ∈ range 4, C.Qop A (m H.N) (fun x => Op H.N x k) (H.win g H.N) (H.rest C g H.N) ψ k < 0
      obtain ⟨Ω, h1, h2⟩ := C.vacuum H.N g T hc hT
      --> Ω : E;  h1 : Ω ∈ T ⊓ C.empty H.N g;  h2 : Ω ≠ 0
      have d0 := (hm H.N (by simp) a₀ a1 a2.ne').1
      --> d0 : 0 < a₀ % 16
      refine ⟨fun a k => if a = a₀ ∧ k = 0 then fun _ => Ω else 0, fun a k μ => ?_, ?_⟩
      --> a k μ : ℕ  ⊢ (fun a k => if a = a₀ ∧ k = 0 then fun x => Ω else 0) a k μ ∈ T ⊓ C.empty H.N g
      · dsimp only; split_ifs; /-> h✝ : a = a₀ ∧ k = 0  ⊢ (fun x => Ω) μ ∈ T ⊓ C.empty H.N g -/ exacts [h1, zero_mem _]
      --> ⊢ ∑ k ∈ range 4, C.Qop A (m H.N) (fun x => Op H.N x k) (H.win g H.N) (H.rest C g H.N) (fun a k => if a = a₀ ∧ k = 0 then fun x => Ω else 0) k < 0
      simp only [CAR.Qop]
      --> ⊢ (∑ k ∈ range 4, ∑ x ∈ range A, pair (C.Phi (H.win g H.N) (H.rest C g H.N) k (x % 16)) (m H.N x) (m H.N (x + sh (k % 3))) (Op H.N x k) (fun k => if x = a₀ ∧ k = 0 then fun x => Ω else 0) fun k_1 => if x + sh (k % 3) = a₀ ∧ k_1 = 0 then fun x => Ω else 0) < 0
      rw [sum_comm, sum_eq_single_of_mem a₀ (mem_range.2 a1) fun a _ h => by simp [pair, h]]
      --> ⊢ (∑ x ∈ range 4, pair (C.Phi (H.win g H.N) (H.rest C g H.N) x (a₀ % 16)) (m H.N a₀) (m H.N (a₀ + sh (x % 3))) (Op H.N a₀ x) (fun k => if a₀ = a₀ ∧ k = 0 then fun x => Ω else 0) fun k => if a₀ + sh (x % 3) = a₀ ∧ k = 0 then fun x => Ω else 0) < 0
      have e (β : Form (ℕ → E)) M (y : ℕ → E) : pair β (m H.N a₀) (m H.N a₀) M (fun k => if k = 0 then y else 0)
          (fun k => if k = 0 then y else 0) = M 0 0 * β y y := by
        rw [pair, sum_eq_single_of_mem 0 (mem_range.2 a2) fun a _ h => by simp [h],
          sum_eq_single_of_mem 0 (mem_range.2 a2) fun a _ h => by simp [h]]; /-> ⊢ M 0 0 * (β (if 0 = 0 then y else 0)) (if 0 = 0 then y else 0) = M 0 0 * (β y) y -/ rfl
      have e' (β : Form (ℕ → E)) m m' M u : pair β m m' M u (fun _ => 0) = 0 := by simp [pair]
      --> e' : ∀ (β : Form (ℕ → E)) (m m' : ℕ) (M : ℕ → ℕ → ℝ) (u : ℕ → ℕ → E), (pair β m m' M u fun x => 0) = 0
      simp [sum4, sh, e, e', CAR.Phi, CAR.cpl_zero, mult_apply, rest]
      --> ⊢ Op H.N a₀ 0 0 0 * (↑(a₀ % 16) * ‖Ω‖ ^ 2) < 0
      exact mul_neg_of_neg_of_pos HN (by positivity)
    | of_succ n hn ih =>
      --> hn : n < H.N
      --> ih : ∃ ψ, (∀ (a k μ : ℕ), ψ a k μ ∈ T ⊓ C.empty (n + 1) g) ∧ ∑ k ∈ range 4, C.Qop A (m (n + 1)) (fun x => Op (n + 1) x k) (H.win g (n + 1)) (H.rest C g (n + 1)) ψ k < 0
      obtain ⟨ψ', h1, h2⟩ := ih
      --> ψ' : ℕ → ℕ → ℕ → E;  h1 : ∀ (a k μ : ℕ), ψ' a k μ ∈ T ⊓ C.empty (n + 1) g
      --> h2 : ∑ k ∈ range 4, C.Qop A (m (n + 1)) (fun x => Op (n + 1) x k) (H.win g (n + 1)) (H.rest C g (n + 1)) ψ' k < 0
      obtain ⟨ψ, h3, h4⟩ := (h.site C hg hn).upper (hm n (by omega)) (hm (n + 1) (by omega)) (hG n) (hG (n + 1)) (hs n hn)
        (T ⊓ C.empty n g) (fun σ x hx => ⟨hd n hn σ x hx.1, C.d_empty σ hx.2 fun i hi => (hg i (by omega) n (by omega)).trans (if_neg hi.ne)⟩)
        ψ' (fun a k μ => ⟨(h1 a k μ).1, fun i hi => (h1 a k μ).2 i (by omega)⟩) (fun a k μ => (h1 a k μ).2 n (by simp))
      --> ψ : ℕ → ℕ → ℕ → E;  h3 : ∀ (a k μ : ℕ), ψ a k μ ∈ T ⊓ C.empty n g
      --> h4 : ∑ k ∈ range 4, C.Qop A (m n) (fun x => Op n x k) ((H.par n).c • g n + (H.par n).s • H.win g (n + 1)) (C.term (H.par n) (g n) (H.win g (n + 1)) + H.rest C g (n + 1)) ψ k ≤ ∑ k ∈ range 4, C.Qop A (m (n + 1)) (fun x => Op (n + 1) x k) (H.win g (n + 1)) (H.rest C g (n + 1)) ψ' k
      rw [h.win_step hn, rest_step C hn]; /-> ⊢ ∃ ψ, … ∧ ∑ k ∈ range 4, C.Qop A (m n) (fun x => Op n x k) ((H.par n).c • g n + (H.par n).s • H.win g (n + 1)) (C.term (H.par n) (g n) (H.win g (n + 1)) + H.rest C g (n + 1)) ψ k < 0 -/ exact ⟨ψ, h3, h4.trans_lt h2⟩
  obtain ⟨ψ, h1, h2⟩ := key 0 (Nat.zero_le _)
  --> ψ : ℕ → ℕ → ℕ → E;  h1 : ∀ (a k μ : ℕ), ψ a k μ ∈ T ⊓ C.empty 0 g
  --> h2 : ∑ k ∈ range 4, C.Qop A (m 0) (fun x => Op 0 x k) (H.win g 0) (H.rest C g 0) ψ k < 0
  rw [sum_range_congr fun k hk => first_block C hA m0 _ _ _ _ hk] at h2
  --> h2 : (∑ i ∈ range 4, if i % 3 = 0 then Op 0 1 i 0 0 * ((C.Phi (H.win g 0) (H.rest C g 0) i 1) (ψ 1 0)) (ψ 1 0) else 0) < 0
  exact ⟨ψ 1 0 0, (h1 _ _ _).1, by simpa [sum4, H0, G0, CAR.Phi, mult_apply, h.rest_zero C (g := g)] using h2⟩

end Model
end AIM
end

/-! # Moments of the band in the limit of a long chain -/
noncomputable section
namespace AIM
open Finset Filter Real
open scoped Topology

def angle (L k : ℕ) : ℝ := (k + 1) * (π / (L + 1))
def ravg (L n : ℕ) (φ : ℝ → ℝ) : ℝ := ∑ k ∈ range n, (√(2 / (L + 1)) * sin (angle L k)) ^ 2 * φ (2 * cos (angle L k))
def Half (n : ℕ → ℕ) : Prop := ∀ L, L ≤ 2 * n L + 1 ∧ 2 * n L ≤ L + 1

lemma half_le {L n : ℕ} (h : 2 * n ≤ L + 1) : n * (π / (L + 1)) ≤ π / 2 := by
  have : 2 * (n : ℝ) ≤ L + 1 := by exact_mod_cast h
  rw [← mul_div_assoc, div_le_div_iff₀ (by positivity) two_pos]; /-> ⊢ ↑n * π * 2 ≤ π * (↑L + 1) -/ nlinarith [pi_pos]
lemma cos_angle {L n k : ℕ} (h : 2 * n ≤ L + 1) (hk : k < n) : 0 ≤ cos (angle L k) :=
  cos_nonneg_of_neg_pi_div_two_le_of_le (le_trans (by linarith [pi_pos]) (by unfold angle; positivity : 0 ≤ angle L k))
    (by simpa [angle] using half_le (L := L) (n := k + 1) (by omega))

variable {n : ℕ → ℕ}
lemma Half.riemann (hn : Half n) {G : ℝ → ℝ} (hG : Continuous G) :
    Tendsto (fun L : ℕ => ∑ k ∈ range (n L), π / (L + 1) * G (angle L k)) atTop (𝓝 (∫ t in 0..π / 2, G t)) := by
  have h0 : Tendsto (fun L : ℕ => π / (L + 1)) atTop (𝓝 0) := by
    simpa [div_eq_mul_inv] using tendsto_one_div_add_atTop_nhds_zero_nat.const_mul π
  have h1 : Tendsto (fun L : ℕ => n L * (π / (L + 1))) atTop (𝓝 (π / 2)) := by
    refine tendsto_of_tendsto_of_tendsto_of_le_of_le (by simpa using h0.const_sub (π / 2) :
      Tendsto (fun L : ℕ => π / 2 - π / (L + 1)) _ _) tendsto_const_nhds (fun L => ?_) fun L => half_le (hn L).2
    --> L : ℕ  ⊢ π / 2 - π / (↑L + 1) ≤ ↑(n L) * (π / (↑L + 1))
    have : (L : ℝ) ≤ 2 * n L + 1 := by exact_mod_cast (hn L).1
    dsimp only; field_simp; /-> ⊢ ↑L + 1 - 2 ≤ 2 * ↑(n L) -/ linarith
  refine (((intervalIntegral.continuous_primitive (μ := MeasureTheory.volume) hG.intervalIntegrable 0).tendsto _).comp h1).congr_dist ?_
  --> ⊢ Tendsto (fun x => dist (((fun b => ∫ (x : ℝ) in 0..b, G x) ∘ fun L => ↑(n L) * (π / (↑L + 1))) x) (∑ k ∈ range (n x), π / (↑x + 1) * G (angle x k))) atTop (𝓝 0)
  rw [Metric.tendsto_nhds]; intro e he
  --> e : ℝ;  he : e > 0  ⊢ ∀ᶠ (x : ℕ) in atTop, dist (dist … …) 0 < e
  obtain ⟨δ, hδ, hu⟩ := Metric.uniformContinuousOn_iff.1
    ((isCompact_Icc (a := 0) (b := π / 2)).uniformContinuousOn_of_continuous hG.continuousOn) (e / 2) (by positivity)
  --> δ : ℝ;  hδ : δ > 0
  --> hu : ∀ x ∈ Set.Icc 0 (π / 2), ∀ y ∈ Set.Icc 0 (π / 2), dist x y < δ → dist (G x) (G y) < e / 2
  filter_upwards [h0.eventually_lt_const hδ] with L hL
  --> L : ℕ;  hL : π / (↑L + 1) < δ
  --> ⊢ dist (dist (… L) (∑ k ∈ range (n L), π / (↑L + 1) * G (angle L k))) 0 < e
  have hp : 0 < π / (L + 1) := by positivity
  have := intervalIntegral.sum_integral_adjacent_intervals (a := fun k : ℕ => k * (π / (L + 1))) (n := n L)
    (μ := MeasureTheory.volume) fun _ _ => hG.intervalIntegrable _ _
  --> this : ∑ k ∈ range (n L), ∫ (x : ℝ) in ↑k * (π / (↑L + 1))..↑(k + 1) * (π / (↑L + 1)), G x = ∫ (x : ℝ) in ↑0 * (π / (↑L + 1))..↑(n L) * (π / (↑L + 1)), G x
  simp only [Nat.cast_zero, zero_mul, Nat.cast_add, Nat.cast_one] at this
  --> this : ∑ x ∈ range (n L), ∫ (x : ℝ) in ↑x * (π / (↑L + 1))..(↑x + 1) * (π / (↑L + 1)), G x = ∫ (x : ℝ) in 0..↑(n L) * (π / (↑L + 1)), G x
  simp only [Function.comp, Real.dist_eq, sub_zero, abs_abs, ← this, ← sum_sub_distrib]
  --> ⊢ |∑ x ∈ range (n L), ((∫ (x : ℝ) in ↑x * (π / (↑L + 1))..(↑x + 1) * (π / (↑L + 1)), G x) - π / (↑L + 1) * G (angle L x))| < e
  refine (abs_sum_le_sum_abs _ _).trans_lt ((sum_le_sum (g := fun _ => e / 2 * (π / (L + 1))) fun k hk => ?_).trans_lt ?_)
  --> k : ℕ;  hk : k ∈ range (n L)
  --> ⊢ |(∫ (x : ℝ) in ↑k * (π / (↑L + 1))..(↑k + 1) * (π / (↑L + 1)), G x) - π / (↑L + 1) * G (angle L k)| ≤ e / 2 * (π / (↑L + 1))
  · have k1 := half_le (L := L) (n := k + 1) (by have := (hn L).2; rw [mem_range] at hk; /-> hk : k < n L;  this : 2 * n L ≤ L + 1  ⊢ 2 * (k + 1) ≤ L + 1 -/ omega)
    --> k1 : ↑(k + 1) * (π / (↑L + 1)) ≤ π / 2
    have k0 : 0 ≤ k * (π / (L + 1)) := by positivity
    push_cast at k1
    --> k1 : (↑k + 1) * (π / (↑L + 1)) ≤ π / 2
    have := intervalIntegral.norm_integral_le_of_norm_le_const (a := k * (π / (L + 1))) (b := (k + 1) * (π / (L + 1)))
      (f := fun t => G t - G ((k + 1) * (π / (L + 1)))) (C := e / 2) fun t ht => by
        --> t : ℝ;  ht : t ∈ Set.uIoc (↑k * (π / (↑L + 1))) ((↑k + 1) * (π / (↑L + 1)))
        --> ⊢ ‖G t - G ((↑k + 1) * (π / (↑L + 1)))‖ ≤ e / 2
        rw [Set.uIoc_of_le (by linarith)] at ht
        --> ht : t ∈ Set.Ioc (↑k * (π / (↑L + 1))) ((↑k + 1) * (π / (↑L + 1)))
        exact (hu t ⟨by linarith [ht.1], by linarith [ht.2]⟩ _ ⟨by linarith, k1⟩
          (abs_lt.2 ⟨by linarith [ht.1], by linarith [ht.2]⟩)).le
    --> this : ‖∫ (x : ℝ) in ↑k * (π / (↑L + 1))..(↑k + 1) * (π / (↑L + 1)), G x - G ((↑k + 1) * (π / (↑L + 1)))‖ ≤ e / 2 * |(↑k + 1) * (π / (↑L + 1)) - ↑k * (π / (↑L + 1))|
    rwa [intervalIntegral.integral_sub (hG.intervalIntegrable _ _) (by simp), intervalIntegral.integral_const,
      show (k + 1) * (π / (L + 1)) - k * (π / (L + 1)) = π / (L + 1) by ring, abs_of_pos hp] at this
  --> ⊢ ∑ i ∈ range (n L), e / 2 * (π / (↑L + 1)) < e
  · rw [sum_const, card_range, nsmul_eq_mul]; /-> ⊢ ↑(n L) * (e / 2 * (π / (↑L + 1))) < e -/ nlinarith [half_le (hn L).2, pi_lt_four]

lemma Half.limit (hn : Half n) {φ F : ℝ → ℝ} {I : ℝ} (hφ : Continuous fun t => φ |t|)
    (hF : ∀ t, 0 ≤ cos t → 0 ≤ sin t → HasDerivAt F (2 * sin t ^ 2 * φ (2 * cos t)) t) (hI : (F (π / 2) - F 0) / π = I) :
    Tendsto (fun L => ravg L (n L) φ) atTop (𝓝 I) := by
  have hG : Continuous fun t => 2 * sin t ^ 2 * φ |2 * cos t| :=
    .mul (by fun_prop) (hφ.comp (f := fun t => 2 * cos t) (by fun_prop))
  have := (hn.riemann hG).div_const π
  --> this : Tendsto (fun a => (∑ k ∈ range (n a), π / (↑a + 1) * (2 * sin (angle a k) ^ 2 * φ |2 * cos (angle a k)|)) / π) atTop (𝓝 ((∫ (t : ℝ) in 0..π / 2, 2 * sin t ^ 2 * φ |2 * cos t|) / π))
  rw [intervalIntegral.integral_eq_sub_of_hasDerivAt (f := F) _ (hG.intervalIntegrable _ _), hI] at this
  --> this : Tendsto … atTop (𝓝 I)
  · refine this.congr fun L => ?_
    --> L : ℕ
    --> ⊢ (∑ k ∈ range (n L), π / (↑L + 1) * (2 * sin (angle L k) ^ 2 * φ |2 * cos (angle L k)|)) / π = ravg L (n L) φ
    rw [sum_div]; refine sum_range_congr fun k hk => ?_
    --> k : ℕ;  hk : k < n L  ⊢ … / π = (√(2 / (↑L + 1)) * sin (angle L k)) ^ 2 * φ (2 * cos (angle L k))
    rw [abs_of_nonneg (mul_nonneg two_pos.le (cos_angle (hn L).2 hk)), mul_pow, sq_sqrt (by positivity)]; /-> ⊢ π / (↑L + 1) * (2 * sin (angle L k) ^ 2 * φ (2 * cos (angle L k))) / π = 2 / (↑L + 1) * sin (angle L k) ^ 2 * φ (2 * cos (angle L k)) -/ field_simp
  --> ⊢ ∀ x ∈ Set.uIcc 0 (π / 2), HasDerivAt F (2 * sin x ^ 2 * φ |2 * cos x|) x
  · intro t ht; rw [Set.uIcc_of_le (by positivity)] at ht
    --> t : ℝ;  ht : t ∈ Set.Icc 0 (π / 2)  ⊢ HasDerivAt F (2 * sin t ^ 2 * φ |2 * cos t|) t
    have c := cos_nonneg_of_neg_pi_div_two_le_of_le (by linarith [ht.1, pi_pos]) ht.2
    --> c : 0 ≤ cos t
    rw [abs_of_nonneg (by positivity)]; /-> ⊢ HasDerivAt F (2 * sin t ^ 2 * φ (2 * cos t)) t -/ exact hF t c (sin_nonneg_of_nonneg_of_le_pi ht.1 (by linarith [ht.2, pi_pos]))

def I0 (x : ℝ) : ℝ := if x < 2 then log ((2 + √(4 - x * x)) / x) / √(4 - x * x) else arctan (√(x * x - 4) / 2) / √(x * x - 4)
def F1 (x : ℝ) : ℝ := ((4 - x * x) * I0 x + x * π / 2 - 2) / (2 * π)
def F2 (x : ℝ) : ℝ := (1 / x - π / 4 + x * I0 x / 2) / π

lemma primitive {x : ℝ} (h0 : 0 < x) (h2 : x ≠ 2) : ∃ F : ℝ → ℝ,
    (∀ t, 0 ≤ cos t → 0 ≤ sin t → HasDerivAt F (1 / (2 * cos t + x)) t) ∧ F (π / 2) = I0 x ∧ F 0 = 0 := by
  rcases h2.lt_or_gt with h | h
  --> h : x < 2
  · have p : 0 < 4 - x * x := by nlinarith
    have s0 := sqrt_pos.2 p; have s2 := sq_sqrt p.le
    --> s0 : 0 < √(4 - x * x);  s2 : √(4 - x * x) ^ 2 = 4 - x * x
    rw [I0, if_pos h]; generalize √(4 - x * x) = s at *
    --> s : ℝ;  s0 : 0 < s;  s2 : s ^ 2 = 4 - x * x  ⊢ ∃ F, … ∧ F (π / 2) = log ((2 + s) / x) / s ∧ F 0 = 0
    refine ⟨fun t => log ((2 + x * cos t + s * sin t) / (2 * cos t + x)) / s, fun t c0 t0 => ?_, by simp, by simp⟩
    --> t : ℝ;  c0 : 0 ≤ cos t;  t0 : 0 ≤ sin t
    --> ⊢ HasDerivAt (fun t => log ((2 + x * cos t + s * sin t) / (2 * cos t + x)) / s) (1 / (2 * cos t + x)) t
    refine ((((((hasDerivAt_cos t).const_mul x).const_add 2).fun_add ((hasDerivAt_sin t).const_mul s)).fun_div
      (((hasDerivAt_cos t).const_mul 2).add_const x) (by positivity)).log (by positivity)).div_const s |>.congr_deriv ?_
    --> ⊢ ((x * -sin t + s * cos t) * (2 * cos t + x) - (2 + x * cos t + s * sin t) * (2 * -sin t)) / (2 * cos t + x) ^ 2 / … / s = 1 / (2 * cos t + x)
    have := sin_sq_add_cos_sq t
    --> this : sin t ^ 2 + cos t ^ 2 = 1
    field_simp; /-> ⊢ (-(x * sin t) + s * cos t) * (cos t * 2 + x) - -(sin t * 2 * (2 + x * cos t + sin t * s)) = s * (2 + x * cos t + sin t * s) -/ grind
  --> h : 2 < x
  · have p : 0 < x * x - 4 := by nlinarith
    have s0 := sqrt_pos.2 p; have s2 := sq_sqrt p.le
    --> s0 : 0 < √(x * x - 4);  s2 : √(x * x - 4) ^ 2 = x * x - 4
    rw [I0, if_neg h.not_gt]; generalize √(x * x - 4) = s at *
    --> s : ℝ;  s0 : 0 < s;  s2 : s ^ 2 = x * x - 4  ⊢ ∃ F, … ∧ F (π / 2) = arctan (s / 2) / s ∧ F 0 = 0
    refine ⟨fun t => arctan (s * sin t / (2 + x * cos t)) / s, fun t c0 t0 => ?_, by simp, by simp⟩
    --> t : ℝ;  c0 : 0 ≤ cos t;  t0 : 0 ≤ sin t
    --> ⊢ HasDerivAt (fun t => arctan (s * sin t / (2 + x * cos t)) / s) (1 / (2 * cos t + x)) t
    refine (((hasDerivAt_sin t).const_mul s).fun_div (((hasDerivAt_cos t).const_mul x).const_add 2)
      (by positivity)).arctan.div_const s |>.congr_deriv ?_
    --> ⊢ 1 / (1 + (s * sin t / (2 + x * cos t)) ^ 2) * ((s * cos t * (2 + x * cos t) - s * sin t * (x * -sin t)) / (2 + x * cos t) ^ 2) / s = 1 / (2 * cos t + x)
    have := sin_sq_add_cos_sq t
    --> this : sin t ^ 2 + cos t ^ 2 = 1
    field_simp; /-> ⊢ (cos t * (2 + x * cos t) - -(sin t ^ 2 * x)) * (2 * cos t + x) = (2 + x * cos t) ^ 2 + s ^ 2 * sin t ^ 2 -/ grind

lemma Half.moment0 (hn : Half n) : Tendsto (fun L => ravg L (n L) fun _ => 1) atTop (𝓝 (1 / 2)) := by
  refine hn.limit (F := fun t => t - sin t * cos t) continuous_const (fun t _ _ => ?_) (by simp; /-> ⊢ π / 2 / π = 2⁻¹ -/ field_simp)
  --> t : ℝ;  x✝¹ : 0 ≤ cos t;  x✝ : 0 ≤ sin t
  --> ⊢ HasDerivAt (fun t => t - sin t * cos t) (2 * sin t ^ 2 * 1) t
  exact ((hasDerivAt_id' t).fun_sub ((hasDerivAt_sin t).fun_mul (hasDerivAt_cos t))).congr_deriv (by linarith [sin_sq_add_cos_sq t])
lemma Half.moment1 (hn : Half n) {x : ℝ} (h0 : 0 < x) (h2 : x ≠ 2) :
    Tendsto (fun L => ravg L (n L) fun t => 1 / (t + x)) atTop (𝓝 (F1 x)) := by
  obtain ⟨F, hF, a, b⟩ := primitive h0 h2
  --> F : ℝ → ℝ;  hF : ∀ (t : ℝ), 0 ≤ cos t → 0 ≤ sin t → HasDerivAt F (1 / (2 * cos t + x)) t
  --> a : F (π / 2) = I0 x;  b : F 0 = 0
  refine hn.limit (F := fun t => (4 - x * x) / 2 * F t + x / 2 * t - sin t)
    (continuous_const.div₀ (by fun_prop) fun _ => by positivity) (fun t c s => ?_) (by simp [a, b, F1]; /-> ⊢ ((4 - x * x) / 2 * I0 x + x / 2 * (π / 2) - 1) / π = ((4 - x * x) * I0 x + x * π / 2 - 2) / (2 * π) -/ field_simp)
  --> t : ℝ;  c : 0 ≤ cos t;  s : 0 ≤ sin t
  --> ⊢ HasDerivAt (fun t => (4 - x * x) / 2 * F t + x / 2 * t - sin t) (2 * sin t ^ 2 * (1 / (2 * cos t + x))) t
  refine ((((hF t c s).const_mul _).fun_add ((hasDerivAt_id' t).const_mul _)).fun_sub (hasDerivAt_sin t)).congr_deriv ?_
  --> ⊢ (4 - x * x) / 2 * (1 / (2 * cos t + x)) + x / 2 * 1 - cos t = 2 * sin t ^ 2 * (1 / (2 * cos t + x))
  rw [sin_sq]; field_simp; /-> ⊢ 4 - x ^ 2 + x * (2 * cos t + x) - 2 * cos t * (2 * cos t + x) = 2 ^ 2 * (1 - cos t ^ 2) -/ ring
lemma Half.moment2 (hn : Half n) {x : ℝ} (h0 : 0 < x) (h2 : x ≠ 2) :
    Tendsto (fun L => ravg L (n L) fun t => 1 / (t + x) * (1 / (t + x))) atTop (𝓝 (F2 x)) := by
  obtain ⟨F, hF, a, b⟩ := primitive h0 h2
  --> F : ℝ → ℝ;  hF : ∀ (t : ℝ), 0 ≤ cos t → 0 ≤ sin t → HasDerivAt F (1 / (2 * cos t + x)) t
  --> a : F (π / 2) = I0 x;  b : F 0 = 0
  have : Continuous fun t : ℝ => 1 / (|t| + x) := continuous_const.div₀ (by fun_prop) fun _ => by positivity
  refine hn.limit (F := fun t => sin t / (2 * cos t + x) - t / 2 + x / 2 * F t) (this.mul this) (fun t c s => ?_) (by simp [a, b, F2]; /-> ⊢ x⁻¹ - π / 2 / 2 + x / 2 * I0 x = x⁻¹ - π / 4 + x * I0 x / 2 -/ ring)
  --> t : ℝ;  c : 0 ≤ cos t;  s : 0 ≤ sin t
  --> ⊢ HasDerivAt (fun t => sin t / (2 * cos t + x) - t / 2 + x / 2 * F t) (2 * sin t ^ 2 * (1 / (2 * cos t + x) * (1 / (2 * cos t + x)))) t
  refine ((((hasDerivAt_sin t).fun_div (((hasDerivAt_cos t).const_mul 2).add_const x) (by positivity)).fun_sub
    ((hasDerivAt_id' t).div_const 2)).fun_add ((hF t c s).const_mul _)).congr_deriv ?_
  --> ⊢ (cos t * (2 * cos t + x) - sin t * (2 * -sin t)) / (2 * cos t + x) ^ 2 - 1 / 2 + x / 2 * (1 / (2 * cos t + x)) = 2 * sin t ^ 2 * …
  field_simp; /-> ⊢ 2 * (cos t * (cos t * 2 + x) - -(2 * sin t ^ 2)) - (cos t * 2 + x) ^ 2 + x * (cos t * 2 + x) = 2 ^ 2 * sin t ^ 2 -/ ring

def basis (x : ℕ → ℝ) (i : ℕ) (t : ℝ) : ℝ := if i = 0 then 1 else 1 / (t + x i)
def raw (x : ℕ → ℝ) (i j : ℕ) : ℝ :=
  if i = 0 then (if j = 0 then 1 / 2 else F1 (x j)) else if j = 0 then F1 (x i)
  else if i = j then F2 (x i) else (F1 (x i) - F1 (x j)) / (x j - x i)
def Poles (M : ℕ) (x : ℕ → ℝ) : Prop := ∀ i < M + 1, 0 < x i ∧ x i ≠ 2 ∧ ∀ j < i, x j ≠ x i
def fn (M : ℕ) (x a : ℕ → ℝ) (t : ℝ) : ℝ := ∑ i ∈ range (M + 1), a i * basis x i t

variable {M : ℕ} {x : ℕ → ℝ}
lemma Half.raw (hn : Half n) (hx : Poles M x) {i j} (hi : i < M + 1) (hj : j < M + 1) :
    Tendsto (fun L => ravg L (n L) fun t => basis x i t * basis x j t) atTop (𝓝 (raw x i j)) := by
  obtain ⟨a, b, c⟩ := hx i hi; obtain ⟨a', b', c'⟩ := hx j hj
  --> a : 0 < x i;  b : x i ≠ 2;  c : ∀ j < i, x j ≠ x i;  a' : 0 < x j;  b' : x j ≠ 2
  --> c' : ∀ j_1 < j, x j_1 ≠ x j
  unfold AIM.raw basis; split_ifs with _ _ _ e
  --> _✝ : i = 0;  _ : j = 0  ⊢ Tendsto (fun L => ravg L (n L) fun t => 1 * 1) atTop (𝓝 (1 / 2))
  · simpa only [mul_one] using hn.moment0
  --> _✝ : i = 0;  _ : ¬j = 0
  --> ⊢ Tendsto (fun L => ravg L (n L) fun t => 1 * (1 / (t + x j))) atTop (𝓝 (F1 (x j)))
  · simpa only [one_mul] using hn.moment1 a' b'
  --> _✝ : ¬i = 0;  _ : j = 0
  --> ⊢ Tendsto (fun L => ravg L (n L) fun t => 1 / (t + x i) * 1) atTop (𝓝 (F1 (x i)))
  · simpa only [mul_one] using hn.moment1 a b
  --> _✝ : ¬i = 0;  _ : ¬j = 0;  e : i = j
  --> ⊢ Tendsto (fun L => ravg L (n L) fun t => 1 / (t + x i) * (1 / (t + x j))) atTop (𝓝 (F2 (x i)))
  · subst e; /-> hj : i < M + 1;  a' : 0 < x i;  b' : x i ≠ 2;  c' : ∀ j < i, x j ≠ x i;  _ : ¬i = 0  ⊢ Tendsto (fun L => ravg L (n L) fun t => 1 / (t + x i) * (1 / (t + x i))) atTop (𝓝 (F2 (x i))) -/ exact hn.moment2 a b
  --> _✝ : ¬i = 0;  _ : ¬j = 0;  e : ¬i = j
  --> ⊢ Tendsto (fun L => ravg L (n L) fun t => 1 / (t + x i) * (1 / (t + x j))) atTop (𝓝 ((F1 (x i) - F1 (x j)) / (x j - x i)))
  have : x j - x i ≠ 0 := sub_ne_zero.2 (by rcases lt_or_gt_of_ne e with h | h; /-> h : i < j  ⊢ x j ≠ x i -/ exacts [(c' i h).symm, c j h])
  refine (((hn.moment1 a b).sub (hn.moment1 a' b')).div_const _).congr fun L => ?_
  --> L : ℕ
  --> ⊢ ((ravg L (n L) fun t => 1 / (t + x i)) - ravg L (n L) fun t => 1 / (t + x j)) / (x j - x i) = …
  rw [ravg, ravg, ← sum_sub_distrib, sum_div]; refine sum_range_congr fun k hk => ?_
  --> k : ℕ;  hk : k < n L
  --> ⊢ ((√(2 / (↑L + 1)) * sin (angle L k)) ^ 2 * (1 / (2 * cos (angle L k) + x i)) - (√(2 / (↑L + 1)) * sin (angle L k)) ^ 2 * (1 / (2 * cos (angle L k) + x j))) / (x j - x i) = (√(2 / (↑L + 1)) * sin (angle L k)) ^ 2 * (fun t => 1 / (t + x i) * (1 / (t + x j))) (2 * cos (angle L k))
  have := cos_angle (hn L).2 hk
  --> this : 0 ≤ cos (angle L k)
  dsimp only; field_simp; /-> ⊢ sin (angle L k) ^ 2 * (2 * cos (angle L k) + x j - (2 * cos (angle L k) + x i)) = sin (angle L k) ^ 2 * (x j - x i) -/ ring

lemma Half.gram (hn : Half n) (hx : Poles M x) (a b : ℕ → ℕ → ℝ) {y : ℕ → ℕ → ℝ} {η : ℝ} {p q : ℕ}
    (h : ∀ i < p, ∀ j < q, |cong (M + 1) (M + 1) a (AIM.raw x) b i j - y i j| < η) :
    ∀ᶠ L in atTop, ∀ i < p, ∀ j < q, |(ravg L (n L) fun t => fn M x (a i) t * fn M x (b j) t) - y i j| ≤ η := by
  refine (Set.finite_Iio p).eventually_all.2 fun i hi => (Set.finite_Iio q).eventually_all.2 fun j hj => ?_
  --> i : ℕ;  hi : i ∈ Set.Iio p;  j : ℕ;  hj : j ∈ Set.Iio q
  --> ⊢ ∀ᶠ (x_1 : ℕ) in atTop, |(ravg x_1 (n x_1) fun t => fn M x (a i) t * fn M x (b j) t) - y i j| ≤ η
  refine (Tendsto.sub_const ?_ _).abs.eventually_le_const (h i hi j hj)
  --> ⊢ Tendsto (fun x_1 => ravg x_1 (n x_1) …) atTop (𝓝 (cong (M + 1) (M + 1) a (AIM.raw x) b i j))
  refine (tendsto_finsetSum _ fun k hk => (tendsto_finsetSum _ fun l hl =>
    (hn.raw hx (mem_range.1 hk) (mem_range.1 hl)).const_mul (b j l)).const_mul (a i k)).congr fun L => ?_
  --> L : ℕ
  --> ⊢ (∑ c ∈ range (M + 1), a i c * ∑ c_1 ∈ range (M + 1), b j c_1 * ravg L (n L) fun t => basis x c t * basis x c_1 t) = ravg L (n L) …
  simp only [ravg, fn, sum_mul_sum]; simp only [mul_sum]; rw [sum_swap21]
  --> ⊢ ∑ k ∈ range (n L), ∑ i_1 ∈ range (M + 1), ∑ j_1 ∈ range (M + 1), a i i_1 * (b j j_1 * ((√(2 / (↑L + 1)) * sin (angle L k)) ^ 2 * (basis x i_1 (2 * cos (angle L k)) * basis x j_1 (2 * cos (angle L k))))) = ∑ x_1 ∈ range (n L), ∑ x_2 ∈ range (M + 1), ∑ i_1 ∈ range (M + 1), (√(2 / (↑L + 1)) * sin (angle L x_1)) ^ 2 * (a i x_2 * basis x x_2 (2 * cos (angle L x_1)) * (b j i_1 * basis x i_1 (2 * cos (angle L x_1))))
  repeat refine sum_congr rfl fun _ _ => ?_
  --> x✝⁴ : x✝⁵ ∈ range (n L);  x✝² : x✝³ ∈ range (M + 1);  x✝ : x✝¹ ∈ range (M + 1)
  --> ⊢ a i x✝³ * (b j x✝¹ * ((√(2 / (↑L + 1)) * sin (angle L x✝⁵)) ^ 2 * (basis x x✝³ (2 * cos (angle L x✝⁵)) * basis x x✝¹ (2 * cos (angle L x✝⁵))))) = (√(2 / (↑L + 1)) * sin (angle L x✝⁵)) ^ 2 * (a i x✝³ * basis x x✝³ (2 * cos (angle L x✝⁵)) * (b j x✝¹ * basis x x✝¹ (2 * cos (angle L x✝⁵))))
  ring

/-- The coefficients of `t` times a combination of poles. -/
def times (M : ℕ) (x a : ℕ → ℝ) (i : ℕ) : ℝ := if i = 0 then ∑ k ∈ range M, a (k + 1) else -(x i * a i)
lemma fn_times (hx : Poles M x) {a : ℕ → ℝ} (h : a 0 = 0) {t : ℝ} (ht : 0 ≤ t) : fn M x (times M x a) t = t * fn M x a t := by
  simp only [fn, sum_range_succ', times, basis, Nat.succ_ne_zero, if_true, if_false, h, mul_one, add_zero, ← sum_add_distrib, mul_sum]
  --> ⊢ ∑ x_1 ∈ range M, (-(x (x_1 + 1) * a (x_1 + 1)) * (1 / (t + x (x_1 + 1))) + a (x_1 + 1)) = ∑ i ∈ range M, t * (a (i + 1) * (1 / (t + x (i + 1))))
  refine sum_range_congr fun i hi => ?_
  --> i : ℕ;  hi : i < M
  --> ⊢ -(x (i + 1) * a (i + 1)) * (1 / (t + x (i + 1))) + a (i + 1) = t * (a (i + 1) * (1 / (t + x (i + 1))))
  have := (hx (i + 1) (by omega)).1
  --> this : 0 < x (i + 1)
  field_simp; /-> ⊢ a (i + 1) * (-x (i + 1) + (t + x (i + 1))) = a (i + 1) * t -/ ring

end AIM
end

/-! # The operators of the problem, and the standing waves of the metal -/
noncomputable section
namespace AIM
open Finset Real
open scoped RealInnerProductSpace Matrix

section
variable {Λ : Type} [Fintype Λ] [LinearOrder Λ]
abbrev Fock (Λ : Type) := EuclideanSpace ℝ (Finset (Λ × Fin 2))

def sgn (p : Λ × Fin 2) (s : Finset (Λ × Fin 2)) : ℝ := (-1) ^ (s.filter fun m => toLex m < toLex p).card
lemma sgn_insert (p) {q : Λ × Fin 2} {s} (h : q ∉ s) : sgn p (insert q s) = if toLex q < toLex p then -sgn p s else sgn p s := by
  unfold sgn; rw [filter_insert]; split_ifs
  --> h✝ : toLex q < toLex p
  --> ⊢ (-1) ^ #(insert q ({m ∈ s | toLex m < toLex p})) = -(-1) ^ #({m ∈ s | toLex m < toLex p})
  · rw [card_insert_of_notMem (by simp [h])]; /-> ⊢ (-1) ^ (#({m ∈ s | toLex m < toLex p}) + 1) = -(-1) ^ #({m ∈ s | toLex m < toLex p}) -/ ring
  --> h✝ : ¬toLex q < toLex p
  --> ⊢ (-1) ^ #({m ∈ s | toLex m < toLex p}) = (-1) ^ #({m ∈ s | toLex m < toLex p})
  · rfl
lemma sgn_erase (p) {q : Λ × Fin 2} {s} (h : q ∈ s) : sgn p (erase s q) = if toLex q < toLex p then -sgn p s else sgn p s := by
  have := sgn_insert p (notMem_erase q s); rw [insert_erase h] at this; rw [this]; /-> this : sgn p s = if toLex q < toLex p then -sgn p (s.erase q) else sgn p (s.erase q)  ⊢ sgn p (s.erase q) = if toLex q < toLex p then -if toLex q < toLex p then -sgn p (s.erase q) else sgn p (s.erase q) else if toLex q < toLex p then -sgn p (s.erase q) else sgn p (s.erase q) -/ split_ifs <;> simp
lemma sgn_sq (p : Λ × Fin 2) (s) (a : ℝ) : sgn p s * (sgn p s * a) = a := by
  rw [← mul_assoc, sgn, ← mul_pow]; /-> ⊢ (-1 * -1) ^ #({m ∈ s | toLex m < toLex p}) * a = a -/ simp

def ann (p : Λ × Fin 2) : Fock Λ →ₗ[ℝ] Fock Λ := Matrix.toEuclideanLin (annihilate p.1 p.2)
def cre (p : Λ × Fin 2) : Fock Λ →ₗ[ℝ] Fock Λ := Matrix.toEuclideanLin (annihilate p.1 p.2)ᵀ

lemma ann_apply (p : Λ × Fin 2) (ψ : Fock Λ) (s) : ann p ψ s = if p ∈ s then 0 else sgn p s * ψ (insert p s) := by
  change ∑ t, annihilate p.1 p.2 s t * ψ t = _
  --> ⊢ ∑ t, annihilate p.1 p.2 s t * ψ.ofLp t = if p ∈ s then 0 else sgn p s * ψ.ofLp (insert p s)
  by_cases h : p ∈ s <;> simp [annihilate, h, sgn]
lemma cre_apply (p : Λ × Fin 2) (ψ : Fock Λ) (s) : cre p ψ s = if p ∈ s then sgn p s * ψ (s.erase p) else 0 := by
  change ∑ t, annihilate p.1 p.2 t s * ψ t = _
  --> ⊢ ∑ t, annihilate p.1 p.2 t s * ψ.ofLp t = if p ∈ s then sgn p s * ψ.ofLp (s.erase p) else 0
  have e t : p ∉ t ∧ s = insert p t ↔ p ∈ s ∧ t = s.erase p := by
    constructor <;> rintro ⟨h, rfl⟩ <;> simp [h]
  by_cases h : p ∈ s
  --> h : p ∈ s
  · have := sgn_erase p h; rw [if_neg (lt_irrefl _)] at this; rw [← this]; /-> this : sgn p (s.erase p) = sgn p s  ⊢ ∑ t, annihilate p.1 p.2 t s * ψ.ofLp t = if p ∈ s then sgn p (s.erase p) * ψ.ofLp (s.erase p) else 0 -/ simp [annihilate, h, e, sgn]
  --> h : p ∉ s
  · simp [annihilate, h, e]

lemma ann_ann (p q : Λ × Fin 2) (ψ) : ann p (ann q ψ) = -ann q (ann p ψ) := by
  ext s; simp only [PiLp.neg_apply, ann_apply]
  --> s : Finset (Λ × Fin 2)
  --> ⊢ (if p ∈ s then 0 else sgn p s * if q ∈ insert p s then 0 else sgn q (insert p s) * ψ.ofLp (insert q (insert p s))) = -if q ∈ s then 0 else sgn q s * if p ∈ insert q s then 0 else sgn p (insert q s) * ψ.ofLp (insert p (insert q s))
  by_cases e : p = q
  --> e : p = q
  · simp [e]
  --> e : ¬p = q
  by_cases a : p ∈ s <;> by_cases b : q ∈ s <;> simp only [a, b, mem_insert, e, Ne.symm e, or_true, or_false, if_true, if_false, mul_zero, neg_zero]
  --> a : p ∉ s;  b : q ∉ s
  --> ⊢ sgn p s * (sgn q (insert p s) * ψ.ofLp (insert q (insert p s))) = -(sgn q s * (sgn p (insert q s) * ψ.ofLp (insert p (insert q s))))
  rw [sgn_insert _ a, sgn_insert _ b, insert_comm]
  --> ⊢ sgn p s * ((if toLex p < toLex q then -sgn q s else sgn q s) * ψ.ofLp (insert p (insert q s))) = -(sgn q s * ((if toLex q < toLex p then -sgn p s else sgn p s) * ψ.ofLp (insert p (insert q s))))
  rcases lt_or_gt_of_ne (toLex.injective.ne e) with h | h <;> rw [if_pos h, if_neg h.not_gt] <;> ring
lemma ann_cre (p q : Λ × Fin 2) (ψ) : ann p (cre q ψ) = (if p = q then ψ else 0) - cre q (ann p ψ) := by
  ext s; simp only [PiLp.sub_apply, ann_apply, cre_apply]
  --> s : Finset (Λ × Fin 2)
  --> ⊢ (if p ∈ s then 0 else sgn p s * if q ∈ insert p s then sgn q (insert p s) * ψ.ofLp ((insert p s).erase q) else 0) = (if p = q then ψ else 0).ofLp s - if q ∈ s then sgn q s * if p ∈ s.erase q then 0 else sgn p (s.erase q) * ψ.ofLp (insert p (s.erase q)) else 0
  by_cases e : p = q
  --> e : p = q
  · subst e; by_cases a : p ∈ s
    --> a : p ∈ s
    --> ⊢ (if p ∈ s then 0 else sgn p s * if p ∈ insert p s then sgn p (insert p s) * ψ.ofLp ((insert p s).erase p) else 0) = (if p = p then ψ else 0).ofLp s - if p ∈ s then sgn p s * if p ∈ s.erase p then 0 else sgn p (s.erase p) * ψ.ofLp (insert p (s.erase p)) else 0
    · simp [a, sgn_erase _ a, sgn_sq]
    --> a : p ∉ s
    --> ⊢ (if p ∈ s then 0 else sgn p s * if p ∈ insert p s then sgn p (insert p s) * ψ.ofLp ((insert p s).erase p) else 0) = (if p = p then ψ else 0).ofLp s - if p ∈ s then sgn p s * if p ∈ s.erase p then 0 else sgn p (s.erase p) * ψ.ofLp (insert p (s.erase p)) else 0
    · simp [a, sgn_insert _ a, sgn_sq]
  --> e : ¬p = q
  by_cases a : p ∈ s <;> by_cases b : q ∈ s <;> simp [a, b, e, Ne.symm e]
  --> a : p ∉ s;  b : q ∈ s
  --> ⊢ sgn p s * (sgn q (insert p s) * ψ.ofLp ((insert p s).erase q)) = -(sgn q s * (sgn p (s.erase q) * ψ.ofLp (insert p (s.erase q))))
  rw [sgn_insert _ a, sgn_erase _ b, erase_insert_of_ne e]
  --> ⊢ sgn p s * ((if toLex p < toLex q then -sgn q s else sgn q s) * ψ.ofLp (insert p (s.erase q))) = -(sgn q s * ((if toLex q < toLex p then -sgn p s else sgn p s) * ψ.ofLp (insert p (s.erase q))))
  rcases lt_or_gt_of_ne (toLex.injective.ne e) with h | h <;> rw [if_pos h, if_neg h.not_gt] <;> ring
lemma inner_dot {ι} [Fintype ι] (x y : EuclideanSpace ℝ ι) : ⟪x, y⟫ = ∑ i, x i * y i := by
  simp [PiLp.inner_apply, mul_comm]
lemma ann_adj (p : Λ × Fin 2) (x y : Fock Λ) : ⟪ann p x, y⟫ = ⟪x, cre p y⟫ := by
  rw [inner_dot, inner_dot]
  --> ⊢ ∑ i, ((ann p) x).ofLp i * y.ofLp i = ∑ i, x.ofLp i * ((cre p) y).ofLp i
  change (annihilate p.1 p.2 *ᵥ x.ofLp) ⬝ᵥ y.ofLp = x.ofLp ⬝ᵥ (annihilate p.1 p.2)ᵀ *ᵥ y.ofLp
  rw [Matrix.dotProduct_mulVec, Matrix.vecMul_transpose]

def smear (a : Λ → Fock Λ →ₗ[ℝ] Fock Λ) : EuclideanSpace ℝ Λ →ₗ[ℝ] Fock Λ →ₗ[ℝ] Fock Λ where
  toFun f := ∑ i, f i • a i
  map_add' f g := by simp [add_smul, sum_add_distrib]
  map_smul' r f := by simp [smul_sum, smul_smul]
lemma smear_apply (a : Λ → Fock Λ →ₗ[ℝ] Fock Λ) (f x) : smear a f x = ∑ i, f i • a i x := by simp [smear]
lemma smear_smear (a b : Λ → Fock Λ →ₗ[ℝ] Fock Λ) (f g x) : smear a f (smear b g x) = ∑ i, ∑ j, (f i * g j) • a i (b j x) := by
  rw [smear_apply, smear_apply]; /-> ⊢ ∑ i, f.ofLp i • (a i) (∑ i, g.ofLp i • (b i) x) = ∑ i, ∑ j, (f.ofLp i * g.ofLp j) • (a i) ((b j) x) -/ simp [smul_sum, smul_smul]

def fock (Λ : Type) [Fintype Λ] [LinearOrder Λ] : CAR (EuclideanSpace ℝ Λ) (Fock Λ) where
  c σ := smear fun i => ann (i, σ)
  d σ := smear fun i => cre (i, σ)
  adj σ f x y := by simp [smear_apply, sum_inner, inner_sum, real_inner_smul_left, real_inner_smul_right, ann_adj]
  cc σ τ f g x := by
    --> ⊢ ((smear fun i => ann (i, σ)) f) (((smear fun i => ann (i, τ)) g) x) = -((smear fun i => ann (i, τ)) g) (((smear fun i => ann (i, σ)) f) x)
    rw [smear_smear, smear_smear, sum_comm]; simp only [← sum_neg_distrib]
    --> ⊢ ∑ x_1, ∑ x_2, (f.ofLp x_2 * g.ofLp x_1) • (ann (x_2, σ)) ((ann (x_1, τ)) x) = ∑ x_1, ∑ x_2, -((g.ofLp x_1 * f.ofLp x_2) • (ann (x_1, τ)) ((ann (x_2, σ)) x))
    exact sum_congr rfl fun _ _ => sum_congr rfl fun _ _ => by rw [ann_ann, mul_comm, smul_neg]
  cd σ τ f g x := by
    --> ⊢ ((smear fun i => ann (i, σ)) f) (((smear fun i => cre (i, τ)) g) x) = (if σ = τ then ⟪f, g⟫ else 0) • x - ((smear fun i => cre (i, τ)) g) (((smear fun i => ann (i, σ)) f) x)
    rw [smear_smear, smear_smear, inner_dot]; simp only [ann_cre, smul_sub, sum_sub_distrib]
    --> ⊢ (∑ x_1, ∑ x_2, (f.ofLp x_1 * g.ofLp x_2) • if (x_1, σ) = (x_2, τ) then x else 0) - ∑ x_1, ∑ x_2, (f.ofLp x_1 * g.ofLp x_2) • (cre (x_2, τ)) ((ann (x_1, σ)) x) = (if σ = τ then ∑ x, f.ofLp x * g.ofLp x else 0) • x - ∑ x_1, ∑ x_2, (g.ofLp x_1 * f.ofLp x_2) • (cre (x_1, τ)) ((ann (x_2, σ)) x)
    refine congrArg₂ _ ?_ (by rw [sum_comm]; /-> ⊢ ∑ y, ∑ x_1, (f.ofLp x_1 * g.ofLp y) • (cre (y, τ)) ((ann (x_1, σ)) x) = … -/ simp only [mul_comm])
    --> ⊢ (∑ x_1, ∑ x_2, (f.ofLp x_1 * g.ofLp x_2) • if (x_1, σ) = (x_2, τ) then x else 0) = (if σ = τ then ∑ x, f.ofLp x * g.ofLp x else 0) • x
    by_cases e : σ = τ <;> simp [e, sum_smul]

def site (i : Λ) : EuclideanSpace ℝ Λ := WithLp.toLp 2 fun j => if j = i then 1 else 0
@[simp] lemma site_apply (i j : Λ) : site i j = if j = i then 1 else 0 := rfl
lemma c_site (σ) (i : Λ) (x) : (fock Λ).c σ (site i) x = ann (i, σ) x := by simp [fock, smear_apply]
lemma site_inner (i : Λ) (f : EuclideanSpace ℝ Λ) : ⟪site i, f⟫ = f i := by simp [inner_dot]
lemma sum_site (f : EuclideanSpace ℝ Λ) : ∑ i, f i • site i = f := by ext j; /-> j : Λ  ⊢ (∑ i, f.ofLp i • site i).ofLp j = f.ofLp j -/ simp

def meanL (x : Fock Λ) : Operator Λ →ₗ[ℝ] ℝ where
  toFun A := mean A x.ofLp
  map_add' A B := by simp [mean, Matrix.add_mulVec]
  map_smul' r A := by simp [mean, Matrix.smul_mulVec]
lemma meanL_mul (x : Fock Λ) (A B : Operator Λ) : meanL x (A * B) = ⟪x, A.toEuclideanLin (B.toEuclideanLin x)⟫ := by
  rw [inner_dot]; change x.ofLp ⬝ᵥ _ = x.ofLp ⬝ᵥ A *ᵥ B *ᵥ x.ofLp; /-> ⊢ x.ofLp ⬝ᵥ (A * B) *ᵥ x.ofLp = x.ofLp ⬝ᵥ A *ᵥ B *ᵥ x.ofLp -/ rw [Matrix.mulVec_mulVec]
lemma mean_pair (x : Fock Λ) (i j : Λ) (σ) :
    meanL x ((annihilate i σ)ᵀ * annihilate j σ) = ⟪(fock Λ).c σ (site i) x, (fock Λ).c σ (site j) x⟫ := by
  rw [c_site, c_site, ann_adj, meanL_mul]; /-> ⊢ ⟪x, (Matrix.toEuclideanLin (annihilate i σ)ᵀ) ((Matrix.toEuclideanLin (annihilate j σ)) x)⟫ = ⟪x, (cre (i, σ)) ((ann (j, σ)) x)⟫ -/ rfl
lemma mean_hop (x : Fock Λ) (i j : Λ) : meanL x (hop i j) = (fock Λ).den x (site j) (site i) + (fock Λ).den x (site i) (site j) := by
  simp only [hop, Fin.sum_univ_two, map_add, mean_pair, CAR.den_apply]; ring
lemma mean_number (x : Fock Λ) (i : Λ) : meanL x (number i 0 + number i 1) = (fock Λ).den x (site i) (site i) := by
  simp only [number, map_add, mean_pair, CAR.den_apply]
lemma mean_double (x : Fock Λ) (i : Λ) : meanL x (number i 0 * number i 1) = (fock Λ).dbl (site i) x x := by
  have σ' σ (y : Fock Λ) : (number i σ).toEuclideanLin y = cre (i, σ) (ann (i, σ) y) :=
    congrArg (WithLp.toLp 2) (Matrix.mulVec_mulVec _ _ _).symm
  rw [meanL_mul, σ', σ', CAR.dbl_apply, c_site, c_site, ann_adj, ann_adj, ann_cre, ann_ann]; /-> ⊢ ⟪x, (cre (i, 0)) ((if (i, 0) = (i, 1) then (ann (i, 1)) x else 0) - (cre (i, 1)) (-(ann (i, 1)) ((ann (i, 0)) x)))⟫ = ⟪x, (cre (i, 0)) ((cre (i, 1)) ((ann (i, 1)) ((ann (i, 0)) x)))⟫ -/ simp
end

lemma sum_cos (L j : ℕ) (h0 : 0 < j) (h1 : j < 2 * (L + 1)) :
    ∑ k ∈ range L, cos (j * angle L k) = -(1 + cos (j * π)) / 2 := by
  set a := j * (π / (L + 1)) / 2 with ha
  have key (n : ℕ) : 2 * sin a * ∑ k ∈ range n, cos (j * angle L k) = sin (j * angle L n - a) - sin a := by
    induction n with
    --> ⊢ 2 * sin a * ∑ k ∈ range 0, cos (↑j * angle L k) = sin (↑j * angle L 0 - a) - sin a
    | zero => rw [show j * angle L 0 - a = a by simp [angle, a]; ring]; /-> ⊢ 2 * sin a * ∑ k ∈ range 0, cos (↑j * angle L k) = sin a - sin a -/ simp
    | succ n ih =>
      --> ih : 2 * sin a * ∑ k ∈ range n, cos (↑j * angle L k) = sin (↑j * angle L n - a) - sin a
      --> ⊢ 2 * sin a * ∑ k ∈ range (n + 1), cos (↑j * angle L k) = sin (↑j * angle L (n + 1) - a) - sin a
      rw [sum_range_succ, mul_add, ih, show j * angle L (n + 1) - a = j * angle L n + a by simp [angle, a]; ring, sin_add, sin_sub]; /-> ⊢ sin (↑j * angle L n) * cos a - cos (↑j * angle L n) * sin a - sin a + 2 * sin a * cos (↑j * angle L n) = sin (↑j * angle L n) * cos a + cos (↑j * angle L n) * sin a - sin a -/ ring
  have h1 : (j : ℝ) < 2 * (L + 1) := by exact_mod_cast h1
  have : 0 < sin a := sin_pos_of_pos_of_lt_pi (by positivity) (by rw [ha]; field_simp; /-> ⊢ ↑j < (↑L + 1) * 2 -/ linarith)
  apply mul_left_cancel₀ (a := 2 * sin a) (by positivity)
  --> ⊢ 2 * sin a * ∑ k ∈ range L, cos (↑j * angle L k) = 2 * sin a * (-(1 + cos (↑j * π)) / 2)
  rw [key, show angle L L = π by unfold angle; field_simp, sin_sub, sin_nat_mul_pi]; /-> ⊢ 0 * cos a - cos (↑j * π) * sin a - sin a = 2 * sin a * (-(1 + cos (↑j * π)) / 2) -/ ring

def amp (L k x : ℕ) : ℝ := √(2 / (L + 1)) * sin (x * angle L k)
lemma amp_orth (L x y : ℕ) (h : x + y < 2 * (L + 1)) :
    ∑ k ∈ range L, amp L k x * amp L k y = if 0 < x ∧ x = y then 1 else 0 := by
  wlog l : x ≤ y
  --> this : ∀ (L x y : ℕ), x + y < 2 * (L + 1) → x ≤ y → ∑ k ∈ range L, amp L k x * amp L k y = if 0 < x ∧ x = y then 1 else 0
  --> l : ¬x ≤ y
  · simpa only [mul_comm, show 0 < y ∧ y = x ↔ 0 < x ∧ x = y by omega] using this L y x (by omega) (by omega)
  --> l : x ≤ y
  rcases x.eq_zero_or_pos with rfl | p
  --> h : 0 + y < 2 * (L + 1);  l : 0 ≤ y
  --> ⊢ ∑ k ∈ range L, amp L k 0 * amp L k y = if 0 < 0 ∧ 0 = y then 1 else 0
  · simp [amp]
  --> p : x > 0
  obtain ⟨j, rfl⟩ := Nat.exists_eq_add_of_le l
  --> j : ℕ;  h : x + (x + j) < 2 * (L + 1);  l : x ≤ x + j
  --> ⊢ ∑ k ∈ range L, amp L k x * amp L k (x + j) = if 0 < x ∧ x = x + j then 1 else 0
  have e k : amp L k x * amp L k (x + j) = (cos (j * angle L k) - cos ((x + (x + j) : ℕ) * angle L k)) / (L + 1) := by
    rw [amp, amp, mul_mul_mul_comm, mul_self_sqrt (by positivity), Nat.cast_add x (x + j), add_mul, cos_add,
      show j * angle L k = (x + j : ℕ) * angle L k - x * angle L k by push_cast; ring, cos_sub]; /-> ⊢ 2 / (↑L + 1) * (sin (↑x * angle L k) * sin (↑(x + j) * angle L k)) = (cos (↑(x + j) * angle L k) * cos (↑x * angle L k) + sin (↑(x + j) * angle L k) * sin (↑x * angle L k) - (cos (↑x * angle L k) * cos (↑(x + j) * angle L k) - sin (↑x * angle L k) * sin (↑(x + j) * angle L k))) / (↑L + 1) -/ ring
  simp only [e, ← sum_div, sum_sub_distrib]
  --> ⊢ (∑ x ∈ range L, cos (↑j * angle L x) - ∑ x_1 ∈ range L, cos (↑(x + (x + j)) * angle L x_1)) / (↑L + 1) = if 0 < x ∧ x = x + j then 1 else 0
  rw [sum_cos L (x + (x + j)) (by omega) h, show (x + (x + j) : ℕ) * π = j * π + x * (2 * π) by push_cast; ring, cos_add_nat_mul_two_pi]
  --> ⊢ (∑ x ∈ range L, cos (↑j * angle L x) - -(1 + cos (↑j * π)) / 2) / (↑L + 1) = if 0 < x ∧ x = x + j then 1 else 0
  rcases j.eq_zero_or_pos with rfl | q
  --> h : x + (x + 0) < 2 * (L + 1);  l : x ≤ x + 0
  --> e : ∀ (k : ℕ), amp L k x * amp L k (x + 0) = (cos (↑0 * angle L k) - cos (↑(x + (x + 0)) * angle L k)) / (↑L + 1)
  --> ⊢ (∑ x ∈ range L, cos (↑0 * angle L x) - -(1 + cos (↑0 * π)) / 2) / (↑L + 1) = if 0 < x ∧ x = x + 0 then 1 else 0
  · simp [p]; /-> ⊢ ¬↑L + 1 = 0 -/ positivity
  --> q : j > 0
  · rw [sum_cos L j q (by omega)]; /-> ⊢ (-(1 + cos (↑j * π)) / 2 - -(1 + cos (↑j * π)) / 2) / (↑L + 1) = if 0 < x ∧ x = x + j then 1 else 0 -/ simp [q.ne']

def wave (L k : ℕ) : EuclideanSpace ℝ (Fin (L + 1)) := WithLp.toLp 2 fun x => amp L k x
@[simp] lemma wave_apply (L k x) : wave L k x = amp L k x := rfl
lemma wave_on (L) : ON L (wave L) := fun i hi j hj => by
  --> ⊢ ⟪wave L i, wave L j⟫ = if i = j then 1 else 0
  have e k x : amp L k (x + 1) = amp L x (k + 1) := by simp only [amp, angle]; push_cast; /-> ⊢ √(2 / (↑L + 1)) * sin ((↑x + 1) * ((↑k + 1) * (π / (↑L + 1)))) = √(2 / (↑L + 1)) * sin ((↑k + 1) * ((↑x + 1) * (π / (↑L + 1)))) -/ rw [mul_left_comm ((x : ℝ) + 1)]
  simp only [inner_dot, wave_apply]
  --> ⊢ ∑ i_1, amp L i ↑i_1 * amp L j ↑i_1 = if i = j then 1 else 0
  rw [Fin.sum_univ_eq_sum_range (fun x => amp L i x * amp L j x), sum_range_succ', sum_congr rfl fun x _ => by rw [e i x, e j x],
    amp_orth _ _ _ (by omega)]
  --> ⊢ (if 0 < i + 1 ∧ i + 1 = j + 1 then 1 else 0) + amp L i 0 * amp L j 0 = if i = j then 1 else 0
  simp [amp]
lemma site_wave (L k) : ⟪site 0, wave L k⟫ = 0 := by simp [site_inner, amp]
lemma angle_flip {L k} (h : k < L) : angle L (L - 1 - k) = π - angle L k := by
  obtain ⟨j, rfl⟩ := Nat.exists_eq_add_of_lt h
  --> j : ℕ;  h : k < k + j + 1  ⊢ angle (k + j + 1) (k + j + 1 - 1 - k) = π - angle (k + j + 1) k
  rw [show k + j + 1 - 1 - k = j by omega]; unfold angle; push_cast; field_simp; /-> ⊢ ↑j + 1 = ↑k + ↑j + 1 + 1 - (↑k + 1) -/ ring

lemma mean_metal (L) (x : Fock (Fin (L + 1))) :
    meanL x (metal L) = -∑ k ∈ range L, 2 * cos (angle L k) * (fock _).den x (wave L k) (wave L k) := by
  have e (i j : Fin (L + 1)) : ∑ k ∈ range L, 2 * cos (angle L k) * amp L k i * amp L k j =
      (if 0 < j.val ∧ i.val = j.val + 1 then 1 else 0) + if 0 < i.val ∧ j.val = i.val + 1 then 1 else 0 := by
    obtain ⟨_ | i, hi⟩ := i
    --> hi : 0 < L + 1
    --> ⊢ ∑ k ∈ range L, 2 * cos (angle L k) * amp L k ↑⟨0, hi⟩ * amp L k ↑j = (if 0 < ↑j ∧ ↑⟨0, hi⟩ = ↑j + 1 then 1 else 0) + if 0 < ↑⟨0, hi⟩ ∧ ↑j = ↑⟨0, hi⟩ + 1 then 1 else 0
    · simp [amp]
    --> i : ℕ;  hi : i + 1 < L + 1
    --> ⊢ ∑ k ∈ range L, 2 * cos (angle L k) * amp L k ↑⟨i + 1, hi⟩ * amp L k ↑j = (if 0 < ↑j ∧ ↑⟨i + 1, hi⟩ = ↑j + 1 then 1 else 0) + if 0 < ↑⟨i + 1, hi⟩ ∧ ↑j = ↑⟨i + 1, hi⟩ + 1 then 1 else 0
    have a k : 2 * cos (angle L k) * amp L k (i + 1) = amp L k i + amp L k (i + 2) := by
      simp only [amp]
      --> ⊢ 2 * cos (angle L k) * (√(2 / (↑L + 1)) * sin (↑(i + 1) * angle L k)) = √(2 / (↑L + 1)) * sin (↑i * angle L k) + √(2 / (↑L + 1)) * sin (↑(i + 2) * angle L k)
      rw [show i * angle L k = (i + 1 : ℕ) * angle L k - angle L k by push_cast; /-> ⊢ ↑i * angle L k = (↑i + 1) * angle L k - angle L k -/ ring,
        show (i + 2 : ℕ) * angle L k = (i + 1 : ℕ) * angle L k + angle L k by push_cast; ring, sin_add, sin_sub]; /-> ⊢ … = √(2 / (↑L + 1)) * (sin (↑(i + 1) * angle L k) * cos (angle L k) - cos (↑(i + 1) * angle L k) * sin (angle L k)) + √(2 / (↑L + 1)) * (sin (↑(i + 1) * angle L k) * cos (angle L k) + cos (↑(i + 1) * angle L k) * sin (angle L k)) -/ ring
    simp only [a, add_mul, sum_add_distrib]
    --> ⊢ ∑ x ∈ range L, amp L x i * amp L x ↑j + ∑ x ∈ range L, amp L x (i + 2) * amp L x ↑j = (if 0 < ↑j ∧ i + 1 = ↑j + 1 then 1 else 0) + if 0 < i + 1 ∧ ↑j = i + 1 + 1 then 1 else 0
    rw [amp_orth _ _ _ (by omega), amp_orth _ _ _ (by omega)]
    --> ⊢ ((if 0 < i ∧ i = ↑j then 1 else 0) + if 0 < i + 2 ∧ i + 2 = ↑j then 1 else 0) = …
    exact congrArg₂ _ (if_congr (by omega) rfl rfl) (if_congr (by omega) rfl rfl)
  have w k : (fock _).den x (wave L k) (wave L k) = ∑ i : Fin (L + 1), ∑ j : Fin (L + 1), amp L k i * amp L k j * (fock _).den x (site i) (site j) := by
    rw [← form_sum]; /-> ⊢ … = (((fock (Fin (L + 1))).den x) (∑ i, amp L k ↑i • site i)) (∑ j, amp L k ↑j • site j) -/ simp only [← wave_apply, sum_site]
  --> w : ∀ (k : ℕ), (((fock (Fin (L + 1))).den x) (wave L k)) (wave L k) = ∑ i, ∑ j, amp L k ↑i * amp L k ↑j * (((fock (Fin (L + 1))).den x) (site i)) (site j)
  simp only [w, mul_sum]; rw [← sum_swap21]
  --> ⊢ (meanL x) (metal L) = -∑ i, ∑ j, ∑ k ∈ range L, 2 * cos (angle L k) * (amp L k ↑i * amp L k ↑j * (((fock (Fin (L + 1))).den x) (site i)) (site j))
  simp only [← mul_assoc, ← sum_mul, e, metal, map_neg, map_sum, apply_ite (meanL x), mean_hop, map_zero, add_mul, sum_add_distrib]
  --> ⊢ (-∑ x_1, ∑ x_2, if 0 < ↑x_1 ∧ ↑x_2 = ↑x_1 + 1 then (((fock (Fin (L + 1))).den x) (site x_2)) (site x_1) + (((fock (Fin (L + 1))).den x) (site x_1)) (site x_2) else 0) = -(∑ x_1, ∑ x_2, (if 0 < ↑x_2 ∧ ↑x_1 = ↑x_2 + 1 then 1 else 0) * (((fock (Fin (L + 1))).den x) (site x_1)) (site x_2) + ∑ x_1, ∑ x_2, (if 0 < ↑x_1 ∧ ↑x_2 = ↑x_1 + 1 then 1 else 0) * (((fock (Fin (L + 1))).den x) (site x_1)) (site x_2))
  rw [sum_comm (f := fun i j : Fin (L + 1) => (if 0 < j.val ∧ i.val = j.val + 1 then 1 else 0) * (fock _).den x (site i) (site j))]
  --> ⊢ … = -(∑ y, ∑ x_1, (if 0 < ↑y ∧ ↑x_1 = ↑y + 1 then 1 else 0) * … (site y) + …)
  simp only [← sum_add_distrib]
  --> ⊢ … = -∑ x_1, ∑ x_2, (… * (((fock (Fin (L + 1))).den x) (site x_2)) (site x_1) + (if 0 < ↑x_1 ∧ ↑x_2 = ↑x_1 + 1 then 1 else 0) * …)
  exact congrArg _ (sum_congr rfl fun _ _ => sum_congr rfl fun _ _ => by split_ifs <;> simp)

def holes (L : ℕ) : Band (EuclideanSpace ℝ (Fin (L + 1))) where
  n := L / 2
  m := wave L
  ε k := 2 * cos (angle L k)
  w k := √(2 / (L + 1)) * sin (angle L k)
  on i hi j hj := wave_on L i (by omega) j (by omega)
  bound k hk := ⟨mul_nonneg two_pos.le (cos_angle (by omega) hk), by linarith [cos_le_one (angle L k)]⟩
def electrons (L : ℕ) : Band (EuclideanSpace ℝ (Fin (L + 1))) where
  n := L - L / 2
  m k := wave L (L - 1 - k)
  ε k := 2 * cos (angle L k)
  w k := √(2 / (L + 1)) * sin (angle L k)
  on i hi j hj := (wave_on L _ (by omega) _ (by omega)).trans (if_congr (by omega) rfl rfl)
  bound k hk := ⟨mul_nonneg two_pos.le (cos_angle (by omega) hk), by linarith [cos_le_one (angle L k)]⟩

lemma sum_halves {M} [AddCommMonoid M] (L) (f : ℕ → M) :
    ∑ k ∈ range L, f k = ∑ k ∈ range (L / 2), f k + ∑ k ∈ range (L - L / 2), f (L - 1 - k) := by
  rw [← sum_range_reflect _ (L - L / 2)]
  --> ⊢ ∑ k ∈ range L, f k = ∑ k ∈ range (L / 2), f k + ∑ j ∈ range (L - L / 2), f (L - 1 - (L - L / 2 - 1 - j))
  nth_rw 1 [show L = L / 2 + (L - L / 2) by omega]; rw [sum_range_add]
  --> ⊢ ∑ x ∈ range (L / 2), f x + ∑ x ∈ range (L - L / 2), f (L / 2 + x) = …
  exact congrArg _ (sum_range_congr fun k hk => congrArg f (by omega))

lemma bands_perp (L) : (electrons L).space ⟂ (holes L).space := by
  rw [Band.space, Band.space, Submodule.isOrtho_span]
  --> ⊢ ∀ ⦃u : EuclideanSpace ℝ (Fin (L + 1))⦄, u ∈ (electrons L).m '' Set.Iio (electrons L).n → ∀ ⦃v : EuclideanSpace ℝ (Fin (L + 1))⦄, v ∈ (holes L).m '' Set.Iio (holes L).n → ⟪u, v⟫ = 0
  rintro _ ⟨i, (hi : i < L - L / 2), rfl⟩ _ ⟨j, (hj : j < L / 2), rfl⟩
  --> i : ℕ;  hi : i < L - L / 2;  j : ℕ;  hj : j < L / 2  ⊢ ⟪(electrons L).m i, (holes L).m j⟫ = 0
  exact (wave_on L _ (by omega) _ (by omega)).trans (if_neg (by omega))
lemma site_perp (L) : (electrons L).space ⊔ (holes L).space ≤ LinearMap.ker (ip (site 0)) := by
  refine sup_le (Submodule.span_le.2 ?_) (Submodule.span_le.2 ?_) <;> rintro _ ⟨i, -, rfl⟩ <;> exact site_wave _ _

def seaEnergy (L : ℕ) : ℝ := -2 * ∑ k ∈ range (L / 2), 2 * cos (angle L k)
def bands (L : ℕ) (V : ℝ) (x : Fock (Fin (L + 1))) : ℝ :=
  (fock _).star (site 0) V (electrons L).n (electrons L).ε (electrons L).w (electrons L).m x +
  (fock _).dual.star (site 0) (-V) (holes L).n (holes L).ε (holes L).w (holes L).m x

lemma metal_bands (L) (x : Fock (Fin (L + 1))) : mean (metal L) x.ofLp = bands L 0 x + seaEnergy L * ⟪x, x⟫ := by
  change meanL x _ = _
  --> ⊢ (meanL x) (metal L) = bands L 0 x + seaEnergy L * ⟪x, x⟫
  rw [mean_metal, sum_halves, neg_add, add_comm]
  --> ⊢ -∑ k ∈ range (L - L / 2), 2 * cos (angle L (L - 1 - k)) * (((fock (Fin (L + 1))).den x) (wave L (L - 1 - k))) (wave L (L - 1 - k)) + -∑ k ∈ range (L / 2), 2 * cos (angle L k) * (((fock (Fin (L + 1))).den x) (wave L k)) (wave L k) = bands L 0 x + seaEnergy L * ⟪x, x⟫
  simp only [bands, CAR.star, neg_zero, mul_zero, zero_mul, add_zero, holes, electrons, seaEnergy, add_assoc,
    ← sum_neg_distrib, mul_sum, sum_mul, ← sum_add_distrib]
  refine congrArg₂ _ (sum_range_congr fun k hk => ?_) (sum_range_congr fun k hk => ?_)
  --> k : ℕ;  hk : k < L - L / 2
  --> ⊢ -(2 * cos (angle L (L - 1 - k)) * …) = 2 * cos (angle L k) * (((fock (Fin (L + 1))).den x) (wave L (L - 1 - k))) (wave L (L - 1 - k))
  · rw [angle_flip (by omega), cos_pi_sub]; /-> ⊢ -(2 * -cos (angle L k) * …) = … -/ ring
  --> k : ℕ;  hk : k < L / 2
  --> ⊢ -(2 * cos (angle L k) * …) = 2 * cos (angle L k) * (((fock (Fin (L + 1))).dual.den x) (wave L k)) (wave L k) + -2 * (2 * cos (angle L k)) * ⟪x, x⟫
  · rw [CAR.den_dual, wave_on L k (by omega) k (by omega), if_pos rfl]; /-> ⊢ … = 2 * cos (angle L k) * (2 * 1 * ⟪x, x⟫ - (((fock (Fin (L + 1))).den x) (wave L k)) (wave L k)) + -2 * (2 * cos (angle L k)) * ⟪x, x⟫ -/ ring

lemma hamiltonian_bands {L} (hL : 0 < L) (x : Fock (Fin (L + 1))) : mean (hamiltonian L) x.ofLp =
    bands L (-hybridization) x + seaEnergy L * ⟪x, x⟫ + level * (fock _).den x (site 0) (site 0)
      + repulsion * (fock _).dbl (site 0) x x := by
  have s1 : (site 1 : EuclideanSpace ℝ (Fin (L + 1))) = ∑ k ∈ range L, amp L k 1 • wave L k := by
    ext j; /-> j : Fin (L + 1)  ⊢ (site 1).ofLp j = (∑ k ∈ range L, amp L k 1 • wave L k).ofLp j -/ simp [amp_orth L 1 j (by omega), Fin.ext_iff, Nat.mod_eq_of_lt (show 1 < L + 1 by omega), eq_comm]
  have s2 : (site 1 : EuclideanSpace ℝ (Fin (L + 1))) = ∑ k ∈ range (holes L).n, (holes L).w k • (holes L).m k +
      ∑ k ∈ range (electrons L).n, (electrons L).w k • (electrons L).m k := by
    rw [s1, sum_halves]; refine congrArg₂ _ (by simp [holes, amp]) (sum_range_congr fun k hk => ?_)
    --> k : ℕ;  hk : k < L - L / 2
    --> ⊢ amp L (L - 1 - k) 1 • wave L (L - 1 - k) = (electrons L).w k • (electrons L).m k
    simp [electrons, amp, angle_flip (show k < L by omega)]
  have s3 : ⟪site 0, ∑ k ∈ range (holes L).n, (holes L).w k • (holes L).m k⟫ = 0 := by
    simp [inner_sum, real_inner_smul_right, holes, site_wave]
  change meanL x _ = _
  --> ⊢ (meanL x) (hamiltonian L) = …
  rw [hamiltonian, map_sub, map_add, map_add, map_smul, map_smul, map_smul, mean_number, mean_double, mean_hop,
    show meanL x (metal L) = _ from metal_bands L x, CAR.den_symm _ _ (site 1), s2]
  simp only [bands, CAR.star, CAR.den_dual (fock (Fin (L + 1))) x (site 0), s3, map_add, smul_eq_mul]; ring

end AIM
end

/-! # From the finite models to the long chain -/
noncomputable section
namespace AIM
open Finset Filter
open scoped RealInnerProductSpace Matrix

lemma half_holes : Half (· / 2) := fun L => by dsimp only; /-> ⊢ L ≤ 2 * (L / 2) + 1 ∧ 2 * (L / 2) ≤ L + 1 -/ omega
lemma half_electrons : Half fun L => L - L / 2 := fun L => by dsimp only; /-> ⊢ L ≤ 2 * (L - L / 2) + 1 ∧ 2 * (L - L / 2) ≤ L + 1 -/ omega

lemma normalise {Λ : Type} [Fintype Λ] [LinearOrder Λ] {x : Fock Λ} (h : x ≠ 0) :
    ∃ ψ, IsState ψ ∧ ∀ A : Operator Λ, mean A ψ = mean A x.ofLp / ⟪x, x⟫ := by
  have := norm_pos_iff.2 h
  --> this : 0 < ‖x‖
  refine ⟨‖x‖⁻¹ • x.ofLp, ?_, fun A => ?_⟩
  --> ⊢ IsState (‖x‖⁻¹ • x.ofLp)
  · have e := real_inner_self_eq_norm_sq x
    --> e : ⟪x, x⟫ = ‖x‖ ^ 2
    simp only [inner_dot, ← sq] at e
    --> e : ∑ x_1, x.ofLp x_1 ^ 2 = ‖x‖ ^ 2
    simp only [IsState, Pi.smul_apply, smul_eq_mul, mul_pow, ← mul_sum, e]; /-> ⊢ ‖x‖⁻¹ ^ 2 * ‖x‖ ^ 2 = 1 -/ field_simp
  --> A : Operator Λ  ⊢ mean A (‖x‖⁻¹ • x.ofLp) = mean A x.ofLp / ⟪x, x⟫
  · simp [mean, Matrix.mulVec_smul]; /-> ⊢ ‖x‖⁻¹ * (‖x‖⁻¹ * x.ofLp ⬝ᵥ A *ᵥ x.ofLp) = x.ofLp ⬝ᵥ A *ᵥ x.ofLp / ‖x‖ ^ 2 -/ field_simp
lemma state_norm {Λ : Type} [Fintype Λ] [LinearOrder Λ] {ψ : Finset (Λ × Fin 2) → ℝ} (h : IsState ψ) :
    ⟪(WithLp.toLp 2 ψ : Fock Λ), WithLp.toLp 2 ψ⟫ = 1 := by
  rw [inner_dot]; /-> ⊢ ∑ i, (WithLp.toLp 2 ψ).ofLp i * (WithLp.toLp 2 ψ).ofLp i = 1 -/ simpa only [IsState, sq] using h

/-- The model `H` is, up to small errors, the impurity coupled to the `2 M` orbitals given by `φ`. -/
structure Reduction (H : Model) (M : ℕ) (η err : ℝ) (x ε v : ℕ → ℝ) (φ χ Q : ℕ → ℕ → ℝ) : Prop where
  N : H.N = M + M
  pos : 0 < M
  U : H.U = repulsion
  poles : Poles M x
  rot : Rotation (M + M) η err H.K (starK M level (-hybridization) ε v) Q
  χ0 : ∀ j, χ j 0 = 0
  gram : ∀ i < M, ∀ j < M, |cong (M + 1) (M + 1) φ (raw x) φ i j - if i = j then 1 else 0| < η
  energy : ∀ i < M, ∀ j < M, |cong (M + 1) (M + 1) (fun i => times M x (χ i)) (raw x) χ i j - if i = j then ε i else 0| < η

def slack (M : ℕ) (η err : ℝ) (ε : ℕ → ℝ) : ℝ :=
  err + 2 * η * (∑ j ∈ range M, |ε j| + (2 * M ^ 2 * (6 * M + 1) + 4 * |hybridization| * M * (M * M + M + 1)))

variable {H : Model} {M : ℕ} {η err bound : ℝ} {x ε v : ℕ → ℝ} {φ χ Q : ℕ → ℕ → ℝ}

lemma Reduction.energy' (R : Reduction H M η err x ε v φ χ Q) {n} (hn : Half n) : ∀ᶠ L in atTop, ∀ i < M, ∀ j < M,
    |(ravg L (n L) fun t => t * fn M x (χ i) t * fn M x (χ j) t) - if i = j then ε i else 0| ≤ η := by
  filter_upwards [hn.gram R.poles _ _ R.energy] with L h i hi j hj
  --> L : ℕ
  --> h : ∀ i < M, ∀ j < M, |(ravg L (n L) fun t => fn M x (times M x (χ i)) t * fn M x (χ j) t) - if i = j then ε i else 0| ≤ η
  --> i : ℕ;  hi : i < M;  j : ℕ;  hj : j < M
  refine le_of_eq_of_le (congrArg (|· - _|) (sum_range_congr fun k hk => ?_)) (h i hi j hj)
  --> k : ℕ;  hk : k < n L
  --> ⊢ (√(2 / (↑L + 1)) * Real.sin (angle L k)) ^ 2 * (fun t => t * fn M x (χ i) t * fn M x (χ j) t) (2 * Real.cos (angle L k)) = (√(2 / (↑L + 1)) * Real.sin (angle L k)) ^ 2 * (fun t => fn M x (times M x (χ i)) t * fn M x (χ j) t) (2 * Real.cos (angle L k))
  dsimp only; /-> ⊢ … * (2 * Real.cos (angle L k) * fn M x (χ i) (2 * Real.cos (angle L k)) * fn M x (χ j) (2 * Real.cos (angle L k))) = … * (fn M x (times M x (χ i)) (2 * Real.cos (angle L k)) * fn M x (χ j) (2 * Real.cos (angle L k))) -/ rw [fn_times R.poles (R.χ0 i) (mul_nonneg two_pos.le (cos_angle (hn L).2 hk))]

theorem Reduction.claim (R : Reduction H M η err x ε v φ χ Q)
    (ρ : ℕ → ℝ) (hρ : ∀ i, ρ i = (if i = 0 then 1 else 0) - ∑ j ∈ range M, v j * φ j i)
    (h2 : |cong (M + 1) (M + 1) (fun _ => ρ) (raw x) (fun _ => ρ) 0 0| < (M ^ 3 * η) ^ 2) (h3 : ∀ j < M, ∀ i, times M x (χ j) i = ε j * φ j i)
    (low : ∀ L g, ON (H.N + 1) g → ∀ ψ, 0 ≤ H.energy (fock (Fin (L + 1))) g ψ)
    (hb : bound ≤ 2 * ∑ j ∈ range M, ε j - H.r 0 - slack M η err ε) : Claim bound := by
  have m1 : (1 : ℝ) ≤ M := by exact_mod_cast R.pos
  have η0 := R.rot.pos
  --> η0 : 0 ≤ η
  have η1 : η ≤ 1 := by have := R.rot.small; push_cast at this; /-> this : (↑M + ↑M) * η ≤ 1 / 2 -/ nlinarith
  have a2 t : fn M x ρ t = 1 - ∑ j ∈ range M, v j * fn M x (φ j) t := by
    simp only [fn, mul_sum, hρ, sub_mul, sum_sub_distrib, sum_mul, mul_assoc]
    --> ⊢ ∑ x_1 ∈ range (M + 1), (if x_1 = 0 then 1 else 0) * basis x x_1 t - ∑ x_1 ∈ range (M + 1), ∑ x_2 ∈ range M, v x_2 * (φ x_2 x_1 * basis x x_1 t) = 1 - ∑ j ∈ range M, ∑ i ∈ range (M + 1), v j * (φ j i * basis x i t)
    exact congrArg₂ _ (by simp; simp [basis]) sum_comm
  have a4 {n} (hn : Half n) : ∀ᶠ L in atTop, (ravg L (n L) fun t => fn M x ρ t * fn M x ρ t) ≤ (M ^ 3 * η) ^ 2 := by
    filter_upwards [hn.gram R.poles (fun _ => ρ) (fun _ => ρ) (p := 1) (q := 1) (y := fun _ _ => 0) (η := (M ^ 3 * η) ^ 2)
      fun _ _ _ _ => by rw [sub_zero]; exact h2] with L h
    --> L : ℕ;  h : ∀ i < 1, ∀ j < 1, |(ravg L (n L) fun t => fn M x ρ t * fn M x ρ t) - 0| ≤ (↑M ^ 3 * η) ^ 2
    simpa using (abs_le.1 (h 0 one_pos 0 one_pos)).2
  have d1 L : ‖site (0 : Fin (L + 1))‖ = 1 := by rw [norm_eq_sqrt_real_inner, site_inner]; /-> ⊢ √((site 0).ofLp 0) = 1 -/ simp
  have a3 j (hj : j < M) t (ht : 0 ≤ t) : t * fn M x (χ j) t = ε j * fn M x (φ j) t := by
    rw [← fn_times R.poles (R.χ0 j) ht]; /-> ⊢ fn M x (times M x (χ j)) t = ε j * fn M x (φ j) t -/ simp only [fn, h3 j hj, mul_sum, mul_assoc]
  filter_upwards [eventually_gt_atTop 0, half_electrons.gram R.poles _ _ R.gram, half_holes.gram R.poles _ _ R.gram,
    R.energy' half_electrons, R.energy' half_holes, a4 half_electrons, a4 half_holes] with L hL g0 g1 e0 e1 r0 r1
  --> L : ℕ;  hL : 0 < L
  --> g0 : ∀ i < M, ∀ j < M, |(ravg L (L - L / 2) fun t => fn M x (φ i) t * fn M x (φ j) t) - if i = j then 1 else 0| ≤ η
  --> g1 : ∀ i < M, ∀ j < M, |(ravg L (L / 2) fun t => fn M x (φ i) t * fn M x (φ j) t) - if i = j then 1 else 0| ≤ η
  --> e0 : ∀ i < M, ∀ j < M, |(ravg L (L - L / 2) fun t => t * fn M x (χ i) t * fn M x (χ j) t) - if i = j then ε i else 0| ≤ η
  --> e1 : ∀ i < M, ∀ j < M, |(ravg L (L / 2) fun t => t * fn M x (χ i) t * fn M x (χ j) t) - if i = j then ε i else 0| ≤ η
  --> r0 : (ravg L (L - L / 2) fun t => fn M x ρ t * fn M x ρ t) ≤ (↑M ^ 3 * η) ^ 2
  --> r1 : (ravg L (L / 2) fun t => fn M x ρ t * fn M x ρ t) ≤ (↑M ^ 3 * η) ^ 2
  --> ⊢ ∃ φ, IsState φ ∧ ∀ (ψ : Finset (Fin (L + 1) × Fin 2) → ℝ), IsState ψ → mean (metal L) φ + bound ≤ mean (hamiltonian L) ψ
  set C := fock (Fin (L + 1))
  have n0 : Near η M fun j => (electrons L).vec (fn M x (φ j)) := fun i hi j hj => by rw [Band.vec_inner]; /-> i : ℕ;  hi : i < M;  j : ℕ;  hj : j < M  ⊢ |((electrons L).avg fun t => fn M x (φ i) t * fn M x (φ j) t) - if i = j then 1 else 0| ≤ η -/ exact g0 i hi j hj
  have n1 : Near η M fun j => (holes L).vec (fn M x (φ j)) := fun i hi j hj => by rw [Band.vec_inner]; /-> i : ℕ;  hi : i < M;  j : ℕ;  hj : j < M  ⊢ |((holes L).avg fun t => fn M x (φ i) t * fn M x (φ j) t) - if i = j then 1 else 0| ≤ η -/ exact g1 i hi j hj
  obtain ⟨g, on, -, hg⟩ := R.rot.both C (d := site 0) n0 n1 (fun i _ j _ => (bands_perp L).inner_eq (Band.vec_mem _ _) (Band.vec_mem _ _))
    ((electrons L).space ⊔ (holes L).space) (fun i _ => ⟨Submodule.mem_sup_left (Band.vec_mem _ _), Submodule.mem_sup_right (Band.vec_mem _ _)⟩)
    (by rw [site_inner]; simp) (fun f hf => site_perp L hf)
  --> g : ℕ → EuclideanSpace ℝ (Fin (L + 1));  on : ON (M + M + 1) (cons (site 0) g)
  obtain ⟨Ω, ⟨s0, s1⟩, hΩ⟩ := C.sea (n := (electrons L).n) (n' := (holes L).n) (g := (electrons L).m) (g' := (holes L).m)
    fun i hi j hj => (bands_perp L).inner_eq (Band.m_mem _ hi) (Band.m_mem _ hj)
  --> Ω : Fock (Fin (L + 1));  hΩ : Ω ≠ 0;  s0 : Ω ∈ ↑(C.empty (electrons L).n (electrons L).m)
  --> s1 : Ω ∈ ↑(C.dual.empty (holes L).n (holes L).m)
  have b0 : bands L 0 Ω = 0 := by
    simp only [bands, CAR.star, neg_zero, mul_zero, zero_mul, add_zero]
    --> ⊢ ∑ j ∈ range (electrons L).n, (electrons L).ε j * (((fock (Fin (L + 1))).den Ω) ((electrons L).m j)) ((electrons L).m j) + ∑ j ∈ range (holes L).n, (holes L).ε j * (((fock (Fin (L + 1))).dual.den Ω) ((holes L).m j)) ((holes L).m j) = 0
    rw [sum_eq_zero fun k hk => ?_, sum_eq_zero fun k hk => ?_, add_zero]
    --> k : ℕ;  hk : k ∈ range (holes L).n
    --> ⊢ (holes L).ε k * (((fock (Fin (L + 1))).dual.den Ω) ((holes L).m k)) ((holes L).m k) = 0
    · rw [CAR.den_apply, s1 k (mem_range.1 hk), s1 k (mem_range.1 hk)]; /-> ⊢ (holes L).ε k * (⟪0, 0⟫ + ⟪0, 0⟫) = 0 -/ simp
    --> k : ℕ;  hk : k ∈ range (electrons L).n
    --> ⊢ (electrons L).ε k * (((fock (Fin (L + 1))).den Ω) ((electrons L).m k)) ((electrons L).m k) = 0
    · rw [CAR.den_apply, s0 k (mem_range.1 hk), s0 k (mem_range.1 hk)]; /-> ⊢ (electrons L).ε k * (⟪0, 0⟫ + ⟪0, 0⟫) = 0 -/ simp
  obtain ⟨ω, w1, w2⟩ := normalise hΩ
  --> ω : Finset (Fin (L + 1) × Fin 2) → ℝ;  w1 : IsState ω
  --> w2 : ∀ (A : Operator (Fin (L + 1))), mean A ω = mean A Ω.ofLp / ⟪Ω, Ω⟫
  refine ⟨ω, w1, fun ψ hψ => ?_⟩
  --> ψ : Finset (Fin (L + 1) × Fin 2) → ℝ;  hψ : IsState ψ
  --> ⊢ mean (metal L) ω + bound ≤ mean (hamiltonian L) ψ
  rw [w2, metal_bands, b0, zero_add, mul_div_cancel_right₀ _ (real_inner_self_pos.2 hΩ).ne']
  --> ⊢ seaEnergy L + bound ≤ mean (hamiltonian L) ψ
  set y : Fock (Fin (L + 1)) := WithLp.toLp 2 ψ
  have y1 : ⟪y, y⟫ = 1 := state_norm hψ
  have l0 := (electrons L).lower C (φ := fun j => fn M x (φ j)) (χ := fun j => fn M x (χ j)) (ζ := M ^ 3 * η) (by positivity) η1 n0 a2 r0 a3 e0 (site 0) (-hybridization) y (d1 L)
  --> l0 : C.star (site 0) (-hybridization) M ε v (fun j => (electrons L).vec (fn M x (φ j))) y ≤ C.star (site 0) (-hybridization) (electrons L).n (electrons L).ε (electrons L).w (electrons L).m y + (8 * ↑M ^ 2 * η + 4 * |(-hybridization)| * (↑M ^ 3 * η)) * ⟪y, y⟫
  have l1 := (holes L).lower C.dual (φ := fun j => fn M x (φ j)) (χ := fun j => fn M x (χ j)) (ζ := M ^ 3 * η) (by positivity) η1 n1 a2 r1 a3 e1 (site 0) (- -hybridization) y (d1 L)
  --> l1 : C.dual.star (site 0) (- -hybridization) M ε v (fun j => (holes L).vec (fn M x (φ j))) y ≤ C.dual.star (site 0) (- -hybridization) (holes L).n (holes L).ε (holes L).w (holes L).m y + (8 * ↑M ^ 2 * η + 4 * |(- -hybridization)| * (↑M ^ 3 * η)) * ⟪y, y⟫
  simp only [abs_neg] at l0 l1
  --> l0 : … ≤ … + (8 * ↑M ^ 2 * η + 4 * |hybridization| * (↑M ^ 3 * η)) * ⟪y, y⟫
  --> l1 : … ≤ … + (8 * ↑M ^ 2 * η + 4 * |hybridization| * (↑M ^ 3 * η)) * ⟪y, y⟫
  have l2 := low L _ (R.N ▸ on) y
  --> l2 : 0 ≤ H.energy (fock (Fin (L + 1))) (cons (site 0) g) y
  have l3 := (abs_le.1 (hg y)).1
  --> l3 : -((err + 2 * η * ∑ j ∈ range M, |ε j|) * ⟪y, y⟫) ≤ level * ((C.den y) (site 0)) (site 0) + C.star (site 0) (-hybridization) M ε v (fun j => (electrons L).vec (fn M x (φ j))) y + C.dual.star (site 0) (- -hybridization) M ε v (fun j => (holes L).vec (fn M x (φ j))) y - (2 * ∑ j ∈ range M, ε j) * ⟪y, y⟫ - pair (C.den y) (M + M + 1) (M + M + 1) H.K (cons (site 0) g) (cons (site 0) g)
  rw [Model.energy, R.N, R.U, cons_zero] at l2
  --> l2 : 0 ≤ pair ((fock (Fin (L + 1))).den y) (M + M + 1) (M + M + 1) H.K (cons (site 0) g) (cons (site 0) g) + H.r 0 * ⟪y, y⟫ + repulsion * (((fock (Fin (L + 1))).dbl (site 0)) y) y
  change _ ≤ mean _ y.ofLp
  --> ⊢ seaEnergy L + bound ≤ mean (hamiltonian L) y.ofLp
  rw [hamiltonian_bands hL, bands]; rw [y1] at l0 l1 l2 l3 ⊢
  --> l0 : C.star (site 0) (-hybridization) M ε v (fun j => (electrons L).vec (fn M x (φ j))) y ≤ C.star (site 0) (-hybridization) (electrons L).n (electrons L).ε (electrons L).w (electrons L).m y + (8 * ↑M ^ 2 * η + 4 * |hybridization| * (↑M ^ 3 * η)) * 1
  --> l1 : C.dual.star (site 0) (- -hybridization) M ε v (fun j => (holes L).vec (fn M x (φ j))) y ≤ C.dual.star (site 0) (- -hybridization) (holes L).n (holes L).ε (holes L).w (holes L).m y + (8 * ↑M ^ 2 * η + 4 * |hybridization| * (↑M ^ 3 * η)) * 1
  --> l2 : 0 ≤ … + H.r 0 * 1 + …;  l3 : -(… * 1) ≤ … - (2 * ∑ j ∈ range M, ε j) * 1 - …
  --> ⊢ seaEnergy L + bound ≤ (fock (Fin (L + 1))).star (site 0) (-hybridization) (electrons L).n (electrons L).ε (electrons L).w (electrons L).m y + (fock (Fin (L + 1))).dual.star (site 0) (- -hybridization) (holes L).n (holes L).ε (holes L).w (holes L).m y + seaEnergy L * 1 + level * (((fock (Fin (L + 1))).den y) (site 0)) (site 0) + repulsion * (((fock (Fin (L + 1))).dbl (site 0)) y) y
  have p1 : 0 ≤ η * M ^ 2 * (2 * M - 1) := mul_nonneg (by positivity) (by linarith)
  have p2 : 0 ≤ η * |hybridization| * (M * (M + 1)) := by positivity
  rw [slack] at hb; /-> hb : bound ≤ 2 * ∑ j ∈ range M, ε j - H.r 0 - (err + 2 * η * (∑ j ∈ range M, |ε j| + (2 * ↑M ^ 2 * (6 * ↑M + 1) + 4 * |hybridization| * ↑M * (↑M * ↑M + ↑M + 1)))) -/ linarith

theorem Reduction.not_claim (R : Reduction H M η err x ε v χ χ Q)
    (h2 : ∀ j < M, |∑ i ∈ range (M + 1), χ j i * raw x i 0 - v j| < η)
    (high : ∀ L g, ON (H.N + 1) g → ∀ T : Submodule ℝ (Fock (Fin (L + 1))),
      (∀ n < H.N, ∀ σ, ∀ x ∈ T, (fock _).c σ (g n) x ∈ T) → (∀ n < H.N, ∀ σ, ∀ x ∈ T, (fock _).d σ (g n) x ∈ T) →
      (∃ x ∈ T, x ≠ 0) → ∃ x ∈ T, H.energy (fock _) g x < 0)
    (hb : 2 * ∑ j ∈ range M, ε j - H.r 0 + slack M η err ε ≤ bound) : ¬Claim bound := by
  intro h
  --> h : Claim bound  ⊢ False
  have η0 := R.rot.pos
  --> η0 : 0 ≤ η
  have η1 : M * η ≤ 1 / 2 := by have := R.rot.small; push_cast at this; linarith
  have a2 {n} (hn : Half n) : ∀ᶠ L in atTop, ∀ j < M, |ravg L (n L) (fn M x (χ j)) - v j| ≤ η := by
    filter_upwards [hn.gram R.poles χ (fun _ i => if i = 0 then 1 else 0) (p := M) (q := 1) (y := fun j _ => v j) (η := η)
      fun j hj _ _ => by simpa [cong] using h2 j hj] with L h j hj
    --> L : ℕ
    --> h : ∀ i < M, ∀ j < 1, |(ravg L (n L) fun t => fn M x (χ i) t * fn M x (fun i => if i = 0 then 1 else 0) t) - v i| ≤ η
    --> j : ℕ;  hj : j < M
    have e t : fn M x (fun i => if i = 0 then 1 else 0) t = 1 := by simp [fn]; /-> ⊢ basis x 0 t = 1 -/ simp [basis]
    simpa only [e, mul_one] using h j hj 0 one_pos
  have a0 {n} (hn : Half n) := hn.moment0.eventually_le_const (u := 1) (by norm_num)
  --> a0 : ∀ {n : ℕ → ℕ}, Half n → ∀ᶠ (a : ℕ) in atTop, (ravg a (n a) fun x => 1) ≤ 1
  suffices ∀ᶠ _ : ℕ in atTop, False from this.exists.choose_spec
  --> ⊢ ∀ᶠ (x : ℕ) in atTop, False
  filter_upwards [h, eventually_gt_atTop 0, half_electrons.gram R.poles _ _ R.gram, half_holes.gram R.poles _ _ R.gram,
    R.energy' half_electrons, R.energy' half_holes, a2 half_electrons, a2 half_holes, a0 half_electrons, a0 half_holes]
    with L ⟨ω, w1, w2⟩ hL g0 g1 e0 e1 v0 v1 m0 m1
  --> L : ℕ;  ω : Finset (Fin (L + 1) × Fin 2) → ℝ;  w1 : IsState ω
  --> w2 : ∀ (ψ : Finset (Fin (L + 1) × Fin 2) → ℝ), IsState ψ → mean (metal L) ω + bound ≤ mean (hamiltonian L) ψ
  --> hL : 0 < L
  --> g0 : ∀ i < M, ∀ j < M, |(ravg L (L - L / 2) fun t => fn M x (χ i) t * fn M x (χ j) t) - if i = j then 1 else 0| ≤ η
  --> g1 : ∀ i < M, ∀ j < M, |(ravg L (L / 2) fun t => fn M x (χ i) t * fn M x (χ j) t) - if i = j then 1 else 0| ≤ η
  --> e0 : ∀ i < M, ∀ j < M, |(ravg L (L - L / 2) fun t => t * fn M x (χ i) t * fn M x (χ j) t) - if i = j then ε i else 0| ≤ η
  --> e1 : ∀ i < M, ∀ j < M, |(ravg L (L / 2) fun t => t * fn M x (χ i) t * fn M x (χ j) t) - if i = j then ε i else 0| ≤ η
  --> v0 : ∀ j < M, |ravg L (L - L / 2) (fn M x (χ j)) - v j| ≤ η
  --> v1 : ∀ j < M, |ravg L (L / 2) (fn M x (χ j)) - v j| ≤ η;  m0 : (ravg L (L - L / 2) fun x => 1) ≤ 1
  --> m1 : (ravg L (L / 2) fun x => 1) ≤ 1
  set C := fock (Fin (L + 1))
  obtain ⟨e, z, on0, p0, q0, u0⟩ := (electrons L).upper C (φ := fun j => fn M x (χ j)) η1
    (fun i hi j hj => by rw [Band.vec_inner]; exact g0 i hi j hj) m0 v0 e0
  --> e z : ℕ → EuclideanSpace ℝ (Fin (L + 1));  on0 : ON M e;  p0 : ∀ j < M, e j ∈ (electrons L).space
  --> q0 : ∀ k < (electrons L).n, z k ∈ (electrons L).space ∧ ∀ j < M, ⟪z k, e j⟫ = 0
  --> u0 : ∀ (d : EuclideanSpace ℝ (Fin (L + 1))) (V : ℝ), ‖d‖ = 1 → ∀ x ∈ C.empty (electrons L).n z, C.star d V (electrons L).n (electrons L).ε (electrons L).w (electrons L).m x ≤ C.star d V M ε v e x + (2 * ↑M ^ 2 * (6 * ↑M + 1) + 4 * |V| * ↑M * (↑M + 1)) * η * ⟪x, x⟫
  obtain ⟨e', z', on1, p1, q1, u1⟩ := (holes L).upper C.dual (φ := fun j => fn M x (χ j)) η1
    (fun i hi j hj => by rw [Band.vec_inner]; exact g1 i hi j hj) m1 v1 e1
  --> e' z' : ℕ → EuclideanSpace ℝ (Fin (L + 1));  on1 : ON M e';  p1 : ∀ j < M, e' j ∈ (holes L).space
  --> q1 : ∀ k < (holes L).n, z' k ∈ (holes L).space ∧ ∀ j < M, ⟪z' k, e' j⟫ = 0
  --> u1 : ∀ (d : EuclideanSpace ℝ (Fin (L + 1))) (V : ℝ), ‖d‖ = 1 → ∀ x ∈ C.dual.empty (holes L).n z', C.dual.star d V (holes L).n (holes L).ε (holes L).w (holes L).m x ≤ C.dual.star d V M ε v e' x + (2 * ↑M ^ 2 * (6 * ↑M + 1) + 4 * |V| * ↑M * (↑M + 1)) * η * ⟪x, x⟫
  have dd : ⟪site (0 : Fin (L + 1)), site 0⟫ = 1 := by rw [site_inner]; /-> ⊢ (site 0).ofLp 0 = 1 -/ simp
  have d1 : ‖site (0 : Fin (L + 1))‖ = 1 := by rw [norm_eq_sqrt_real_inner, dd]; /-> ⊢ √1 = 1 -/ simp
  obtain ⟨S, hS⟩ : ∃ S : Submodule ℝ (EuclideanSpace ℝ (Fin (L + 1))), ∀ f, f ∈ S ↔
      (∀ k < (electrons L).n, ⟪z k, f⟫ = 0) ∧ ∀ k < (holes L).n, ⟪z' k, f⟫ = 0 :=
    ⟨(⨅ k < (electrons L).n, LinearMap.ker (ip (z k))) ⊓ ⨅ k < (holes L).n, LinearMap.ker (ip (z' k)), by simp⟩
  obtain ⟨g, on, gS, hg⟩ := R.rot.both C (d := site 0) (e := e) (e' := e') (fun i hi j hj => by simpa [on0 i hi j hj] using η0)
    (fun i hi j hj => by simpa [on1 i hi j hj] using η0) (fun i hi j hj => (bands_perp L).inner_eq (p0 i hi) (p1 j hj))
    (S ⊓ ((electrons L).space ⊔ (holes L).space)) (fun i hi =>
      ⟨⟨(hS _).2 ⟨fun k hk => (q0 k hk).2 i hi, fun k hk => (bands_perp L).symm.inner_eq (q1 k hk).1 (p0 i hi)⟩, Submodule.mem_sup_left (p0 i hi)⟩,
       (hS _).2 ⟨fun k hk => (bands_perp L).inner_eq (q0 k hk).1 (p1 i hi), fun k hk => (q1 k hk).2 i hi⟩, Submodule.mem_sup_right (p1 i hi)⟩)
    dd (fun f hf => site_perp L hf.2)
  --> g : ℕ → EuclideanSpace ℝ (Fin (L + 1));  on : ON (M + M + 1) (cons (site 0) g)
  --> gS : ∀ i < M + M, g i ∈ S ⊓ ((electrons L).space ⊔ (holes L).space)
  --> hg : ∀ (x : Fock (Fin (L + 1))), |level * ((C.den x) (site 0)) (site 0) + C.star (site 0) (-hybridization) M ε v e x + C.dual.star (site 0) (- -hybridization) M ε v e' x - (2 * ∑ j ∈ range M, ε j) * ⟪x, x⟫ - pair (C.den x) (M + M + 1) (M + M + 1) H.K (cons (site 0) g) (cons (site 0) g)| ≤ (err + 2 * η * ∑ j ∈ range M, |ε j|) * ⟪x, x⟫
  have gS : ∀ n < H.N, cons (site 0) g n ∈ S := by
    rintro (_ | n) hn
    --> hn : 0 < H.N  ⊢ cons (site 0) g 0 ∈ S
    · exact (hS _).2 ⟨fun k hk => (real_inner_comm _ _).trans (site_perp L (Submodule.mem_sup_left (q0 k hk).1)),
        fun k hk => (real_inner_comm _ _).trans (site_perp L (Submodule.mem_sup_right (q1 k hk).1))⟩
    --> n : ℕ;  hn : n + 1 < H.N  ⊢ cons (site 0) g (n + 1) ∈ S
    · exact (gS n (by have := R.N; omega)).1
  obtain ⟨y, ⟨y0, y1⟩, l2⟩ := high L _ (R.N ▸ on) (C.empty (electrons L).n z ⊓ C.dual.empty (holes L).n z')
    (fun n hn σ x hx => ⟨C.c_empty σ hx.1 _, C.dual.d_empty σ hx.2 ((hS _).1 (gS n hn)).2⟩)
    (fun n hn σ x hx => ⟨C.d_empty σ hx.1 ((hS _).1 (gS n hn)).1, C.dual.c_empty σ hx.2 _⟩)
    (C.sea fun i hi j hj => (bands_perp L).inner_eq (q0 i hi).1 (q1 j hj).1)
  --> y : Fock (Fin (L + 1));  l2 : H.energy (fock (Fin (L + 1))) (cons (site 0) g) y < 0
  --> y0 : y ∈ ↑(C.empty (electrons L).n z);  y1 : y ∈ ↑(C.dual.empty (holes L).n z')
  have hy : y ≠ 0 := by rintro rfl; /-> l2 : H.energy (fock (Fin (L + 1))) (cons (site 0) g) 0 < 0;  y0 : 0 ∈ ↑(C.empty (electrons L).n z);  y1 : 0 ∈ ↑(C.dual.empty (holes L).n z')  ⊢ False -/ simp [Model.energy, pair, CAR.den_apply] at l2
  have l0 := u0 (site 0) (-hybridization) d1 y y0
  --> l0 : C.star (site 0) (-hybridization) (electrons L).n (electrons L).ε (electrons L).w (electrons L).m y ≤ C.star (site 0) (-hybridization) M ε v e y + (2 * ↑M ^ 2 * (6 * ↑M + 1) + 4 * |(-hybridization)| * ↑M * (↑M + 1)) * η * ⟪y, y⟫
  have l1 := u1 (site 0) (- -hybridization) d1 y y1
  --> l1 : C.dual.star (site 0) (- -hybridization) (holes L).n (holes L).ε (holes L).w (holes L).m y ≤ C.dual.star (site 0) (- -hybridization) M ε v e' y + (2 * ↑M ^ 2 * (6 * ↑M + 1) + 4 * |(- -hybridization)| * ↑M * (↑M + 1)) * η * ⟪y, y⟫
  simp only [abs_neg] at l0 l1
  --> l0 : … ≤ … + (2 * ↑M ^ 2 * (6 * ↑M + 1) + 4 * |hybridization| * ↑M * (↑M + 1)) * η * ⟪y, y⟫
  --> l1 : … ≤ … + (2 * ↑M ^ 2 * (6 * ↑M + 1) + 4 * |hybridization| * ↑M * (↑M + 1)) * η * ⟪y, y⟫
  have l3 := (abs_le.1 (hg y)).2
  --> l3 : level * ((C.den y) (site 0)) (site 0) + C.star (site 0) (-hybridization) M ε v e y + C.dual.star (site 0) (- -hybridization) M ε v e' y - (2 * ∑ j ∈ range M, ε j) * ⟪y, y⟫ - pair (C.den y) (M + M + 1) (M + M + 1) H.K (cons (site 0) g) (cons (site 0) g) ≤ (err + 2 * η * ∑ j ∈ range M, |ε j|) * ⟪y, y⟫
  rw [Model.energy, R.N, R.U, cons_zero] at l2
  --> l2 : pair ((fock (Fin (L + 1))).den y) (M + M + 1) (M + M + 1) H.K (cons (site 0) g) (cons (site 0) g) + H.r 0 * ⟪y, y⟫ + repulsion * (((fock (Fin (L + 1))).dbl (site 0)) y) y < 0
  obtain ⟨ψ, s1, s2⟩ := normalise hy
  --> ψ : Finset (Fin (L + 1) × Fin 2) → ℝ;  s1 : IsState ψ
  --> s2 : ∀ (A : Operator (Fin (L + 1))), mean A ψ = mean A y.ofLp / ⟪y, y⟫
  have yp := real_inner_self_pos.2 hy
  --> yp : 0 < ⟪y, y⟫
  have sea : seaEnergy L ≤ mean (metal L) ω := by
    change _ ≤ mean _ (WithLp.toLp 2 ω : Fock (Fin (L + 1))).ofLp
    --> ⊢ seaEnergy L ≤ mean (metal L) (WithLp.toLp 2 ω).ofLp
    rw [metal_bands, state_norm w1, mul_one, le_add_iff_nonneg_left]
    --> ⊢ 0 ≤ bands L 0 (WithLp.toLp 2 ω)
    simp only [bands, CAR.star, neg_zero, mul_zero, zero_mul, add_zero]
    --> ⊢ 0 ≤ ∑ x ∈ range (electrons L).n, (electrons L).ε x * (((fock (Fin (L + 1))).den (WithLp.toLp 2 ω)) ((electrons L).m x)) ((electrons L).m x) + ∑ x ∈ range (holes L).n, (holes L).ε x * (((fock (Fin (L + 1))).dual.den (WithLp.toLp 2 ω)) ((holes L).m x)) ((holes L).m x)
    apply add_nonneg <;> exact sum_nonneg fun k hk => mul_nonneg (Band.bound _ k (mem_range.1 hk)).1 (CAR.den_nonneg _ _ _)
  have := (add_le_add sea hb).trans (w2 ψ s1)
  --> this : seaEnergy L + (2 * ∑ j ∈ range M, ε j - H.r 0 + slack M η err ε) ≤ mean (hamiltonian L) ψ
  rw [s2, le_div_iff₀ yp, hamiltonian_bands hL, bands, slack] at this
  have : 0 ≤ η * |hybridization| * M ^ 3 * ⟪y, y⟫ := by positivity
  linarith

end AIM
end

/-! # The band's moments in two words
`numerics.py` splits a number `x` into `top x` and `plain x = x - top x`, and arranges each operation so that the large
parts cancel exactly. These are identities, whatever `top` and `fixed` are. Borchardt's means enclose the integrals. -/
noncomputable section
namespace Numerics
open Finset Real
attribute [local irreducible] top fixed poleword residue rounds

def Between (a g B : ℝ) : Prop := 0 < g ∧ ∃ θ, 0 < θ ∧
  (θ ≤ π / 2 ∧ a = g * cos θ ∧ B * θ = g * sin θ ∨ a = g * cosh θ ∧ B * θ = g * sinh θ)

lemma Between.step {a g B} (h : Between a g B) : Between ((a + g) / 2) √((a + g) / 2 * g) B := by
  obtain ⟨hg, θ, h0, h⟩ := h
  --> hg : 0 < g;  θ : ℝ;  h0 : 0 < θ
  --> h : θ ≤ π / 2 ∧ a = g * cos θ ∧ B * θ = g * sin θ ∨ a = g * cosh θ ∧ B * θ = g * sinh θ
  obtain ⟨t, rfl⟩ : ∃ t, θ = 2 * t := ⟨θ / 2, by ring⟩
  rcases h with ⟨h1, rfl, h⟩ | ⟨rfl, h⟩
  --> h1 : 2 * t ≤ π / 2;  h : B * (2 * t) = g * sin (2 * t)
  --> ⊢ Between ((g * cos (2 * t) + g) / 2) (√((g * cos (2 * t) + g) / 2 * g)) B
  · have c : 0 < cos t := cos_pos_of_mem_Ioo ⟨by linarith, by linarith⟩
    rw [cos_two_mul, show (g * (2 * cos t ^ 2 - 1) + g) / 2 * g = (g * cos t) ^ 2 by ring, sqrt_sq (by positivity)]
    --> ⊢ Between ((g * (2 * cos t ^ 2 - 1) + g) / 2) (g * cos t) B
    rw [sin_two_mul] at h
    --> h : B * (2 * t) = g * (2 * sin t * cos t)
    exact ⟨by positivity, t, by linarith, .inl ⟨by linarith, by ring, by linarith⟩⟩
  --> h : B * (2 * t) = g * sinh (2 * t)
  --> ⊢ Between ((g * cosh (2 * t) + g) / 2) (√((g * cosh (2 * t) + g) / 2 * g)) B
  · have c := cosh_pos t
    --> c : 0 < cosh t
    rw [cosh_two_mul, sinh_sq, show (g * (cosh t ^ 2 + (cosh t ^ 2 - 1)) + g) / 2 * g = (g * cosh t) ^ 2 by ring, sqrt_sq (by positivity)]
    --> ⊢ Between ((g * (cosh t ^ 2 + (cosh t ^ 2 - 1)) + g) / 2) (g * cosh t) B
    rw [sinh_two_mul] at h
    --> h : B * (2 * t) = g * (2 * sinh t * cosh t)
    exact ⟨by positivity, t, by linarith, .inr ⟨by ring, by linarith⟩⟩

lemma Between.close {a g B} (h : Between a g B) : |B - g| ≤ |a - g| := by
  obtain ⟨hg, θ, h0, ⟨h1, rfl, h⟩ | ⟨rfl, h⟩⟩ := h
  --> hg : 0 < g;  θ : ℝ;  h0 : 0 < θ;  h1 : θ ≤ π / 2;  h : B * θ = g * sin θ  ⊢ |B - g| ≤ |g * cos θ - g|
  · have s : θ * cos θ ≤ sin θ := by
      rcases h1.lt_or_eq with h1 | rfl
      --> h1 : θ < π / 2
      · have := le_tan h0.le h1
        --> this : θ ≤ tan θ
        rwa [tan_eq_sin_div_cos, le_div_iff₀ (cos_pos_of_mem_Ioo ⟨by linarith, h1⟩)] at this
      --> h0 : 0 < π / 2;  h1 : π / 2 ≤ π / 2;  h : B * (π / 2) = g * sin (π / 2)
      --> ⊢ π / 2 * cos (π / 2) ≤ sin (π / 2)
      · simp
    have b1 : B ≤ g := le_of_mul_le_mul_right (by nlinarith [sin_le h0.le]) h0
    have b2 : g * cos θ ≤ B := le_of_mul_le_mul_right (by nlinarith) h0
    rw [abs_of_nonpos (by linarith), abs_of_nonpos (by linarith)]; /-> ⊢ -(B - g) ≤ -(g * cos θ - g) -/ linarith
  --> hg : 0 < g;  θ : ℝ;  h0 : 0 < θ;  h : B * θ = g * sinh θ  ⊢ |B - g| ≤ |g * cosh θ - g|
  · have s : sinh θ ≤ θ * cosh θ := by
      obtain ⟨c, hc, e⟩ := exists_hasDerivAt_eq_slope sinh cosh h0 continuous_sinh.continuousOn fun x _ => hasDerivAt_sinh x
      --> c : ℝ;  hc : c ∈ Set.Ioo 0 θ;  e : cosh c = (sinh θ - sinh 0) / (θ - 0)
      have : cosh c ≤ cosh θ := cosh_le_cosh.2 (abs_le_abs hc.2.le (by linarith [hc.1]))
      rw [e, sinh_zero, sub_zero, sub_zero, div_le_iff₀ h0] at this; /-> this : sinh θ ≤ cosh θ * θ -/ linarith
    have b1 : g ≤ B := le_of_mul_le_mul_right (by nlinarith [self_le_sinh_iff.2 h0.le]) h0
    have b2 : B ≤ g * cosh θ := le_of_mul_le_mul_right (by nlinarith) h0
    rw [abs_of_nonneg (by linarith), abs_of_nonneg (by linarith)]; /-> ⊢ B - g ≤ g * cosh θ - g -/ linarith

lemma between_I0 {x : ℝ} (h0 : 0 < x) (h2 : x ≠ 2) : Between 2 x (1 / I0 x) := by
  refine ⟨h0, ?_⟩
  --> ⊢ ∃ θ, 0 < θ ∧ (θ ≤ π / 2 ∧ 2 = x * cos θ ∧ 1 / I0 x * θ = x * sin θ ∨ 2 = x * cosh θ ∧ 1 / I0 x * θ = x * sinh θ)
  rcases h2.lt_or_gt with h | h
  --> h : x < 2
  · have p : 0 < 4 - x * x := by nlinarith
    have s0 := sqrt_pos.2 p; have s2 := sq_sqrt p.le
    --> s0 : 0 < √(4 - x * x);  s2 : √(4 - x * x) ^ 2 = 4 - x * x
    rw [I0, if_pos h]; generalize √(4 - x * x) = s at *
    --> s : ℝ;  s0 : 0 < s;  s2 : s ^ 2 = 4 - x * x
    --> ⊢ ∃ θ, 0 < θ ∧ (θ ≤ π / 2 ∧ 2 = x * cos θ ∧ 1 / (log ((2 + s) / x) / s) * θ = x * sin θ ∨ 2 = x * cosh θ ∧ 1 / (log ((2 + s) / x) / s) * θ = x * sinh θ)
    have l : 0 < log ((2 + s) / x) := log_pos ((one_lt_div h0).2 (by linarith))
    refine ⟨_, l, .inr ?_⟩
    --> ⊢ 2 = x * cosh (log ((2 + s) / x)) ∧ 1 / (log ((2 + s) / x) / s) * log ((2 + s) / x) = x * sinh (log ((2 + s) / x))
    rw [cosh_log (by positivity), sinh_log (by positivity)]; /-> ⊢ 2 = x * (((2 + s) / x + ((2 + s) / x)⁻¹) / 2) ∧ … = x * (((2 + s) / x - ((2 + s) / x)⁻¹) / 2) -/ constructor <;> field_simp <;> linarith
  --> h : 2 < x
  · have p : 0 < x * x - 4 := by nlinarith
    have s0 := sqrt_pos.2 p; have s2 := sq_sqrt p.le
    --> s0 : 0 < √(x * x - 4);  s2 : √(x * x - 4) ^ 2 = x * x - 4
    rw [I0, if_neg h.not_gt]; generalize √(x * x - 4) = s at *
    --> s : ℝ;  s0 : 0 < s;  s2 : s ^ 2 = x * x - 4
    --> ⊢ ∃ θ, 0 < θ ∧ (θ ≤ π / 2 ∧ 2 = x * cos θ ∧ 1 / (arctan (s / 2) / s) * θ = x * sin θ ∨ 2 = x * cosh θ ∧ 1 / (arctan (s / 2) / s) * θ = x * sinh θ)
    have l : 0 < arctan (s / 2) := by positivity
    refine ⟨_, l, .inl ⟨(arctan_lt_pi_div_two _).le, ?_⟩⟩
    --> ⊢ 2 = x * cos (arctan (s / 2)) ∧ 1 / (arctan (s / 2) / s) * arctan (s / 2) = x * sin (arctan (s / 2))
    rw [cos_arctan, sin_arctan, show 1 + (s / 2) ^ 2 = (x / 2) ^ 2 by linarith, sqrt_sq (by positivity)]
    --> ⊢ 2 = x * (1 / (x / 2)) ∧ 1 / (arctan (s / 2) / s) * arctan (s / 2) = x * (s / 2 / (x / 2))
    constructor <;> field_simp

lemma split_eq (a b) : split a b = plain (a + b) := by simp only [split, plain]; /-> ⊢ a - top (a + b) + b = a + b - top (a + b) -/ ring
lemma lowneg_eq (a) : lowneg a (plain a) = plain (-a) := by simp only [lowneg, plain]; /-> ⊢ -top a - top (-a) - (a - top a) = -a - top (-a) -/ ring
lemma lowadd_eq (a b) : lowadd a (plain a) b (plain b) = plain (a + b) := by simp only [lowadd, plain]; /-> ⊢ (if 2 * |top b| < |top a| then top a - top (a + b) + top b else if 2 * |top a| < |top b| then top b - top (a + b) + top a else top a + top b - top (a + b)) + (a - top a + (b - top b)) = a + b - top (a + b) -/ split_ifs <;> ring
lemma lowmul_eq (a b) : lowmul a (plain a) b (plain b) = plain (a * b) := by simp only [lowmul, plain]; /-> ⊢ top a * top b - top (a * b) + (top a * (b - top b) + (a - top a) * b) = a * b - top (a * b) -/ ring
lemma lowdiv_eq (a b) : lowdiv a (plain a) b (plain b) = plain (a / b) := by
  simp only [lowdiv, plain]; split_ifs; rfl; field_simp; /-> h✝ : ¬b = 0  ⊢ top a - top (a / b) * top b + (a - top a - top (a / b) * (b - top b)) = a - b * top (a / b) -/ ring
lemma lowsqrt_eq (a) : lowsqrt a (plain a) = plain √a := by
  simp only [lowsqrt, plain]; split_ifs with h
  --> h : 0 < a ∧ 0 < top √a  ⊢ (top a - top √a * top √a + (a - top a)) / (√a + top √a) = √a - top √a
  · have := h.2; rw [div_eq_iff (by positivity)]; /-> this : 0 < top √a  ⊢ top a - top √a * top √a + (a - top a) = (√a - top √a) * (√a + top √a) -/ linarith [sq_sqrt h.1.le]
  --> h : ¬(0 < a ∧ 0 < top √a)  ⊢ √a - top √a = √a - top √a
  · rfl
lemma polelow_eq (z i) : polelow z i = plain (pole z i) := by rw [polelow, split_eq, pole]

lemma meanslow_eq (z i m) : meanslow z i m = plain (means z i m) := by
  induction m using Nat.strong_induction_on with | _ m ih
  --> ih : ∀ m_1 < m, meanslow z i m_1 = plain (means z i m_1)
  rw [meanslow]
  --> ⊢ (if m = 0 then plain (means z i 0) else if m = 1 then if i = 0 then plain 1 else polelow z i else lowmean m (means z i (m - 2)) (meanslow z i (m - 2)) (means z i (m - 1)) (meanslow z i (m - 1))) = plain (means z i m)
  by_cases h0 : m = 0
  --> h0 : m = 0
  · rw [if_pos h0, h0]
  --> h0 : ¬m = 0
  rw [if_neg h0, means.eq_1 z i m, if_neg h0]
  --> ⊢ (if m = 1 then … else …) = plain (if m = 1 then if i = 0 then 1 else pole z i else if m % 2 = 0 then (means z i (m - 2) + means z i (m - 1)) / 2 else √(means z i (m - 1) * means z i (m - 2)))
  by_cases h1 : m = 1
  --> h1 : m = 1
  · rw [if_pos h1, if_pos h1, apply_ite plain, polelow_eq]
  --> h1 : ¬m = 1
  · rw [if_neg h1, if_neg h1, ih _ (by omega), ih _ (by omega), apply_ite plain, lowmean, lowadd_eq, lowdiv_eq, lowmul_eq, lowsqrt_eq]

variable {z : ℕ} (P : AIM.Poles M (pole z))
include P

lemma limitlow_eq {i} (hi : i < M + 1) : limitlow z i = plain (limit z i) := by
  have (k : ℕ) : Between (means z i (2 * k)) (means z i (2 * k + 1)) (limit z i) := by
    induction k with
    | zero =>
      --> ⊢ Between (means z i (2 * 0)) (means z i (2 * 0 + 1)) (limit z i)
      rw [means, if_pos rfl, means, if_neg (by simp : 2 * 0 + 1 ≠ 0), if_pos (by simp : 2 * 0 + 1 = 1), limit]; split_ifs
      --> h✝ : i = 0  ⊢ Between 0 1 (2 / π)
      · exact ⟨one_pos, π / 2, by positivity, .inl ⟨le_rfl, by simp, by simp⟩⟩
      --> h✝ : ¬i = 0  ⊢ Between 2 (pole z i) (1 / I0 (pole z i))
      · exact between_I0 (P i hi).1 (P i hi).2.1
    | succ k ih =>
      --> ih : Between (means z i (2 * k)) (means z i (2 * k + 1)) (limit z i)
      --> ⊢ Between (means z i (2 * (k + 1))) (means z i (2 * (k + 1) + 1)) (limit z i)
      have a : means z i (2 * (k + 1)) = (means z i (2 * k) + means z i (2 * k + 1)) / 2 := by
        rw [means, if_neg (by omega), if_neg (by omega), if_pos (by omega), show 2 * (k + 1) - 2 = 2 * k by omega, show 2 * (k + 1) - 1 = 2 * k + 1 by omega]
      have b : means z i (2 * (k + 1) + 1) = √(means z i (2 * (k + 1)) * means z i (2 * k + 1)) := by
        rw [means, if_neg (by omega), if_neg (by omega), if_neg (by omega), show 2 * (k + 1) + 1 - 2 = 2 * k + 1 by omega, Nat.add_sub_cancel]
      rw [b, a]; /-> ⊢ Between ((means z i (2 * k) + means z i (2 * k + 1)) / 2) (√((means z i (2 * k) + means z i (2 * k + 1)) / 2 * means z i (2 * k + 1))) (limit z i) -/ exact ih.step
  have h := abs_le.1 (this rounds).close
  --> h : -|means z i (2 * rounds) - means z i (2 * rounds + 1)| ≤ limit z i - means z i (2 * rounds + 1) ∧ limit z i - means z i (2 * rounds + 1) ≤ |means z i (2 * rounds) - means z i (2 * rounds + 1)|
  have e (a b : ℝ) : top a - top b + (plain a - plain b) = a - b := by simp only [plain]; /-> ⊢ top a - top b + (a - top a - (b - top b)) = a - b -/ ring
  simp only [limitlow, meanslow_eq, e, clamp, min_eq_right h.2, max_eq_right h.1]
  --> ⊢ top (means z i (2 * rounds + 1)) - top (limit z i) + plain (means z i (2 * rounds + 1)) + (limit z i - means z i (2 * rounds + 1)) = plain (limit z i)
  simp only [plain]; /-> ⊢ … + (means z i (2 * rounds + 1) - top (means z i (2 * rounds + 1))) + … = limit z i - top (limit z i) -/ ring

lemma F_eq {i} (hi : i < M + 1) : F1 z i 0 = AIM.F1 (pole z i) ∧ F1 z i 1 = plain (AIM.F1 (pole z i)) ∧
    F2 z i 0 = AIM.F2 (pole z i) ∧ F2 z i 1 = plain (AIM.F2 (pole z i)) ∨ i = 0 := by
  refine or_iff_not_imp_right.2 fun h => ?_
  --> h : ¬i = 0
  --> ⊢ F1 z i 0 = AIM.F1 (pole z i) ∧ F1 z i 1 = plain (AIM.F1 (pole z i)) ∧ F2 z i 0 = AIM.F2 (pole z i) ∧ F2 z i 1 = plain (AIM.F2 (pole z i))
  simp only [F1, F2, limitlow_eq P hi, limitlow_eq P (Nat.succ_pos _), polelow_eq, lowadd_eq, lowmul_eq, lowdiv_eq, lowneg_eq, if_true, one_ne_zero, if_false]
  --> ⊢ (((4 + -(pole z i * pole z i)) / limit z i + -2) * limit z 0 + pole z i) / 4 = AIM.F1 (pole z i) ∧ plain ((((4 + -(pole z i * pole z i)) / limit z i + -2) * limit z 0 + pole z i) / 4) = plain (AIM.F1 (pole z i)) ∧ ((2 / pole z i + pole z i / limit z i) * limit z 0 + -1) / 4 = AIM.F2 (pole z i) ∧ plain (((2 / pole z i + pole z i / limit z i) * limit z 0 + -1) / 4) = plain (AIM.F2 (pole z i))
  simp only [limit, h, if_true, if_false, AIM.F1, AIM.F2, one_div, div_inv_eq_mul, show I0 = AIM.I0 from rfl]
  have := (P i hi).1
  --> this : 0 < pole z i  ⊢ (long)
  refine ⟨?_, congrArg _ ?_, ?_, congrArg _ ?_⟩ <;> field_simp <;> ring

lemma raw_eq {i j} (hi : i < M + 1) (hj : j < M + 1) : raw z i j 0 = AIM.raw (pole z) i j ∧ raw z i j 1 = plain (AIM.raw (pole z) i j) := by
  have a := (F_eq P hi).resolve_right; have b := (F_eq P hj).resolve_right
  --> a : ¬i = 0 → F1 z i 0 = AIM.F1 (pole z i) ∧ F1 z i 1 = plain (AIM.F1 (pole z i)) ∧ F2 z i 0 = AIM.F2 (pole z i) ∧ F2 z i 1 = plain (AIM.F2 (pole z i))
  --> b : ¬j = 0 → F1 z j 0 = AIM.F1 (pole z j) ∧ F1 z j 1 = plain (AIM.F1 (pole z j)) ∧ F2 z j 0 = AIM.F2 (pole z j) ∧ F2 z j 1 = plain (AIM.F2 (pole z j))
  simp only [raw, AIM.raw, if_true, one_ne_zero, if_false]
  by_cases i0 : i = 0 <;> by_cases j0 : j = 0 <;> simp only [i0, j0, if_true, if_false, and_self]
  --> i0 : i = 0;  j0 : ¬j = 0  ⊢ F1 z j 0 = AIM.F1 (pole z j) ∧ F1 z j 1 = plain (AIM.F1 (pole z j))
  · exact ⟨(b j0).1, (b j0).2.1⟩
  --> i0 : ¬i = 0;  j0 : j = 0  ⊢ F1 z i 0 = AIM.F1 (pole z i) ∧ F1 z i 1 = plain (AIM.F1 (pole z i))
  · exact ⟨(a i0).1, (a i0).2.1⟩
  --> i0 : ¬i = 0;  j0 : ¬j = 0  ⊢ (long)
  · simp only [a i0, b j0, polelow_eq, lowadd_eq, lowdiv_eq, lowneg_eq, apply_ite plain, sub_eq_add_neg, and_self]

omit P in
lemma chi_low (j i) : chi z j i 1 = plain (chi z j i 0) := by
  simp only [chi, part, if_true, one_ne_zero, if_false, apply_ite plain, split_eq]
omit P in
lemma tchi_eq (j i) : tchi z j i 0 = AIM.times M (pole z) (chi z j · 0) i := by
  simp only [tchi, AIM.times, if_true, ← sum_add_distrib, chi_low, plain]
  --> ⊢ (if i = 0 then ∑ x ∈ range M, (fixed (chi z j (x + 1) 0) (scaleof (∑ l ∈ range M, |chi z j (l + 1) 0|) 64 512 (10 + nil)) + (top (chi z j (x + 1) 0) - fixed (chi z j (x + 1) 0) (scaleof (∑ l ∈ range M, |chi z j (l + 1) 0|) 64 512 (10 + nil)) + (chi z j (x + 1) 0 - top (chi z j (x + 1) 0)))) else -(pole z i * chi z j i 0)) = if i = 0 then ∑ x ∈ range M, chi z j (x + 1) 0 else -(pole z i * chi z j i 0)
  exact if_congr .rfl (sum_congr rfl fun _ _ => by ring) rfl
omit P in
lemma shape_low (t j i) : shape t z j i 1 = plain (shape t z j i 0) := by
  simp only [shape, tchi, part, if_true, one_ne_zero, if_false, apply_ite plain, split_eq, chi_low, polelow_eq, lowmul_eq, lowneg_eq]

lemma rawshape_eq (t j) {i} (hi : i < M + 1) :
    rawshape t z j i 0 + rawshape t z j i 1 = ∑ l ∈ range (M + 1), shape t z j l 0 * AIM.raw (pole z) i l := by
  simp only [rawshape, if_true, one_ne_zero, if_false]
  rw [← add_assoc, add_sub_cancel, ← sum_add_distrib]; refine AIM.sum_range_congr fun l hl => ?_
  --> l : ℕ;  hl : l < M + 1
  --> ⊢ fixed (shapetop t z j l * rawtop z i l) (scaleof (∑ l ∈ range (M + 1), |shapetop t z j l * rawtop z i l|) 64 512 (10 + nil)) + (shapetop t z j l * rawtop z i l - fixed (shapetop t z j l * rawtop z i l) (scaleof (∑ l ∈ range (M + 1), |shapetop t z j l * rawtop z i l|) 64 512 (10 + nil)) + (shapetop t z j l * raw z i l 1 + shape t z j l 1 * raw z i l 0)) = …
  simp only [shapetop, rawtop, shape_low, raw_eq P hi hl, plain]; ring

lemma overlap_eq (t i j) : overlap t z i j =
    AIM.cong (M + 1) (M + 1) (shape (2 * t) z · · 0) (AIM.raw (pole z)) (shape t z · · 0) i j := by
  simp only [overlap, AIM.cong]; rw [← sum_add_distrib]; refine AIM.sum_range_congr fun l hl => ?_
  --> l : ℕ;  hl : l < M + 1  ⊢ (long)
  rw [← rawshape_eq P t j hl]; simp only [shapetop, shape_low, plain]; ring

end Numerics
end

/-! # The numerical facts are the hypotheses of the theorems above -/
noncomputable section
namespace Numerics
open Finset
attribute [local irreducible] pole energy amplitude rotation onsite left right reserve filled store value
  index first count opbase xbase locate

def model (z : ℕ) : AIM.Model := ⟨N, drepulsion, onsite z, left z, right z, reserve z⟩
def vec (z n b s i : ℕ) : ℕ → ℝ :=
  AIM.dense (count z n b s i) (fun p => index (first z n b s i + p)) fun p => value (first z n b s i + p)

lemma sh_eq : sh = AIM.sh := rfl
lemma size1_eq (z n) : size1 z n = AIM.size (mult z n) := rfl
lemma off1_eq (z n b) : off1 z n b = AIM.offs (AIM.size (mult z n) b) := rfl
lemma off2_eq (n b) : off2 n b = AIM.offs (AIM.sz2 (mult 0 n) b) := rfl
lemma part1_eq {z n b s i} (hs : s < 4) (hi : i < AIM.size (mult z n) b s) : part1 z n b (off1 z n b s + i) = s :=
  AIM.partOf_eq hs hi
lemma part2_eq {n b s i} (hs : s < 16) (hi : i < AIM.sz2 (mult 0 n) b s) : part2 n b (off2 n b s + i) = s :=
  AIM.partOf_eq hs hi
lemma fin_eq : fin = AIM.fin := rfl
lemma coef_eq (z n) : coef z n = ((model z).par n).coef := rfl
lemma gate_eq (n) : gate n = AIM.gate ((model 0).par n).c ((model 0).par n).s := rfl
lemma tri_symm (x y) : tri x y = tri y x := by simp only [tri, max_comm, min_comm]
lemma op_symm (z n a i j) : op z n a 3 i j = op z n a 3 j i := by simp [op, place, tri_symm i j]
lemma window_symm (n b r s i j) : window n b r s i j = window n b s r j i := by rw [window, window, tri_symm]

structure Layout : Prop where
  low : ∀ n < N, ∀ b < A, ∀ s < 4, ∀ i < size1 0 n b s, ∀ p < count 0 n b s i, index (first 0 n b s i + p) < mult 0 (n + 1) b
  high : ∀ n < N, ∀ b < A + 16, ∀ s < 4, ∀ i < mult 1 (n + 1) b, ∀ p < count 1 n b s i, index (first 1 n b s i + p) < size1 1 n b s
  found : ∀ t < 3, ∀ n < N, ∀ b < A, ∀ l < 4, ∀ p < columns t n b l * rows t n b l, locate t (base t (label n b l) + p) = label n b l

variable (L : Layout) {n b : ℕ} (hn : n < N) (hb : b < A)
include L hn hb

lemma Layout.table {t l j x : ℕ} (ht : t < 3) (hl : l < 4) (hj : j < columns t n b l) (hx : x < rows t n b l)
    (F : ℕ → ℕ → ℕ → ℕ → ℕ → ℝ) (p) (hp : p = base t (label n b l) + j * rows t n b l + x) (T : ℕ → ℝ) (hT : T = fun p =>
    F (locate t p / 4 / A) (locate t p / 4 % A) (locate t p % 4)
      ((p - base t (locate t p)) / rows t (locate t p / 4 / A) (locate t p / 4 % A) (locate t p % 4))
      ((p - base t (locate t p)) % rows t (locate t p / 4 / A) (locate t p / 4 % A) (locate t p % 4))) : T p = F n b l j x := by
  rw [hT]; beta_reduce
  --> ⊢ F (locate t p / 4 / A) (locate t p / 4 % A) (locate t p % 4) ((p - base t (locate t p)) / rows t (locate t p / 4 / A) (locate t p / 4 % A) (locate t p % 4)) ((p - base t (locate t p)) % rows t (locate t p / 4 / A) (locate t p / 4 % A) (locate t p % 4)) = F n b l j x
  have dm {m x : ℕ} (j) (h : x < m) : (j * m + x) / m = j ∧ (j * m + x) % m = x :=
    (Nat.div_mod_unique (by omega)).2 ⟨by ring, h⟩
  rw [hp, add_assoc, L.found t ht n hn b hb l hl _ (by nlinarith), Nat.add_sub_cancel_left]
  --> ⊢ F (label n b l / 4 / A) (label n b l / 4 % A) (label n b l % 4) ((j * rows t n b l + x) / rows t (label n b l / 4 / A) (label n b l / 4 % A) (label n b l % 4)) ((j * rows t n b l + x) % rows t (label n b l / 4 / A) (label n b l / 4 % A) (label n b l % 4)) = F n b l j x
  simp only [label, dm _ hl, dm _ hb, dm _ hx]

lemma Layout.pulled_window {y x} (hy : y < off2 n b 16) (hx : x < off1 0 (n + 1) b 4) :
    pulled (base 0 (label n b 0) + y * rows 0 n b 0 + x) = window_at n b y x :=
  (L.table hn hb (t := 0) (l := 0) (by simp) (by simp) hy hx (fun n b l y x => if l = 0 then window_at n b y x else overlap_at n b y x) _ rfl pulled rfl).trans (if_pos rfl)
lemma Layout.pulled_overlap {y x} (hy : y < off1 0 n b 4) (hx : x < mult 0 (n + 1) b) :
    pulled (base 0 (label n b 1) + y * rows 0 n b 1 + x) = overlap_at n b y x :=
  (L.table hn hb (t := 0) (l := 1) (by simp) (by simp) hy hx (fun n b l y x => if l = 0 then window_at n b y x else overlap_at n b y x) _ rfl pulled rfl).trans (if_neg one_ne_zero)

lemma Layout.dot {s i} (hs : s < 4) (hi : i < AIM.size (mult 0 n) b s) (f : ℕ → ℝ) :
    ∑ p ∈ range (count 0 n b s i), value (first 0 n b s i + p) * f (index (first 0 n b s i + p)) =
      ∑ k ∈ range (mult 0 (n + 1) b), vec 0 n b s i k * f k := AIM.sum_dense _ (L.low n hn b hb s hs i hi) f
omit hb in
lemma Layout.dot' (hb : b < A + 16) {s i} (hs : s < 4) (hi : i < mult 1 (n + 1) b) (f : ℕ → ℝ) :
    ∑ p ∈ range (count 1 n b s i), value (first 1 n b s i + p) * f (index (first 1 n b s i + p)) =
      ∑ k ∈ range (AIM.size (mult 1 n) b s), vec 1 n b s i k * f k := AIM.sum_dense _ (L.high n hn b hb s hs i hi) f

omit L hn hb in
lemma triangle {T m} {S : ℕ → ℕ → ℝ} {B : ℕ → ℕ → ℕ → ℕ → ℝ}
    (h : psd (AIM.offs m T) fun x y => if y < x then S x y else if y = x then S x y / 2 else 0)
    (e : ∀ t < T, ∀ i < m t, ∀ u < T, ∀ j < m u, u ≤ t → S (AIM.offs m t + i) (AIM.offs m u + j) = B t u i j + B u t j i) :
    AIM.BlockPSD T m B := by
  refine AIM.PSD.block h fun t ht i hi u hu j hj l => ?_
  --> t : ℕ;  ht : t < T;  i : ℕ;  hi : i < m t;  u : ℕ;  hu : u < T;  j : ℕ;  hj : j < m u
  --> l : AIM.offs m u + j ≤ AIM.offs m t + i
  --> ⊢ ((if AIM.offs m u + j < AIM.offs m t + i then S (AIM.offs m t + i) (AIM.offs m u + j) else if AIM.offs m u + j = AIM.offs m t + i then S (AIM.offs m t + i) (AIM.offs m u + j) / 2 else 0) + if AIM.offs m t + i < AIM.offs m u + j then S (AIM.offs m u + j) (AIM.offs m t + i) else if AIM.offs m t + i = AIM.offs m u + j then S (AIM.offs m u + j) (AIM.offs m t + i) / 2 else 0) = B t u i j + B u t j i
  rw [← e t ht i hi u hu j hj (by by_contra c; have := AIM.offs_lt (not_le.1 c) hi; /-> c : ¬u ≤ t;  this : AIM.offs m t + i < AIM.offs m u  ⊢ False -/ omega)]
  --> ⊢ … = S (AIM.offs m t + i) (AIM.offs m u + j)
  rcases l.lt_or_eq with l | l
  --> l : AIM.offs m u + j < AIM.offs m t + i
  · simp only [l, l.not_gt, l.ne', if_true, if_false, add_zero]
  --> l : AIM.offs m u + j = AIM.offs m t + i
  · simp [l]

lemma Layout.overlap {r s i j} (hr : r < 4) (hs : s < 4) (hi : i < AIM.size (mult 0 n) b r) (hj : j < AIM.size (mult 0 n) b s) :
    overlap_entry n b (off1 0 n b r + i) (off1 0 n b s + j) = 2 * ((if r = s then op 0 n (b - AIM.sh r) 3 i j else 0)
      - AIM.cong (mult 0 (n + 1) b) (mult 0 (n + 1) b) (vec 0 n b r) (op 0 (n + 1) b 3) (vec 0 n b s) i j) := by
  simp only [overlap_entry, part1_eq hr hi, part1_eq hs hj, Nat.add_sub_cancel_left, add_zero, pull]
  --> ⊢ 2 * ((if r = s then op 0 n (b - sh r) 3 i j else 0) - ∑ x ∈ range (count 0 n b r i), value (first 0 n b r i + x) * pulled (base 0 (label n b 1) + (off1 0 n b s + j) * rows 0 n b 1 + index (first 0 n b r i + x))) = …
  refine congrArg _ (congrArg _ ((L.dot hn hb hr hi fun k => pulled (_ + k)).trans (AIM.sum_range_congr fun k hk => congrArg _ ?_)))
  --> k : ℕ;  hk : k < mult 0 (n + 1) b
  --> ⊢ pulled (… + k) = ∑ l ∈ range (mult 0 (n + 1) b), vec 0 n b s j l * op 0 (n + 1) b 3 k l
  rw [L.pulled_overlap hn hb (y := off1 0 n b s + j) (AIM.offs_lt hs hj) hk]
  --> ⊢ overlap_at n b (off1 0 n b s + j) k = ∑ l ∈ range (mult 0 (n + 1) b), vec 0 n b s j l * op 0 (n + 1) b 3 k l
  simp only [overlap_at, part1_eq hs hj, Nat.add_sub_cancel_left]
  --> ⊢ ∑ x ∈ range (count 0 n b s j), value (first 0 n b s j + x) * store (opbase 0 (n + 1) b 3 + tri k (index (first 0 n b s j + x))) = …
  exact L.dot hn hb hs hj (op 0 (n + 1) b 3 k)

lemma Layout.pull_eq {p q i j} (hp : p < 16) (hq : q ≤ p) (hi : i < AIM.sz2 (mult 0 n) b p) (hj : j < AIM.sz2 (mult 0 n) b q) :
    pull n (b - sh (p / 4)) (p % 4) i (base 0 (label n b 0) + (off2 n b q + j) * rows 0 n b 0 + off1 0 (n + 1) b (p / 4)) =
    AIM.cong (AIM.size (mult 0 (n + 1)) b (p / 4)) (AIM.size (mult 0 (n + 1)) b (q / 4)) (vec 0 n (b - AIM.sh (p / 4)) (p % 4))
      (window (n + 1) b (p / 4) (q / 4)) (vec 0 n (b - AIM.sh (q / 4)) (q % 4)) i j := by
  have z : b % 16 ≠ 0 := fun z => by simp [AIM.sz2, AIM.size, z] at hi
  have sz (m u) : AIM.size m b u = m (b - sh u) := if_neg z
  rw [sz, sz]
  --> ⊢ … = AIM.cong (mult 0 (n + 1) (b - sh (p / 4))) (mult 0 (n + 1) (b - sh (q / 4))) … (window (n + 1) b (p / 4) (q / 4)) … i j
  refine (L.dot hn (b := b - sh (p / 4)) (by omega) (s := p % 4) (by omega) (hi.trans_eq (sz _ _)) fun k => pulled (_ + k)).trans
    (AIM.sum_range_congr fun k hk => congrArg _ ?_)
  --> k : ℕ;  hk : k < mult 0 (n + 1) (b - sh (p / 4))
  --> ⊢ pulled (… + off1 0 (n + 1) b (p / 4) + k) = ∑ l ∈ range (mult 0 (n + 1) (b - sh (q / 4))), vec 0 n (b - AIM.sh (q / 4)) (q % 4) j l * window (n + 1) b (p / 4) (q / 4) k l
  rw [add_assoc _ _ k, L.pulled_window hn hb (y := off2 n b q + j) (x := off1 0 (n + 1) b (p / 4) + k) (AIM.offs_lt (by omega) hj)
    (AIM.offs_lt (m := AIM.size (mult 0 (n + 1)) b) (by omega) (hk.trans_eq (sz _ _).symm))]
  --> ⊢ window_at n b (off2 n b q + j) (off1 0 (n + 1) b (p / 4) + k) = …
  simp only [window_at, part2_eq (hq.trans_lt hp) hj, Nat.add_sub_cancel_left]
  --> ⊢ (if off1 0 (n + 1) b (p / 4) + k < off1 0 (n + 1) b (q / 4) then 0 else ∑ x ∈ range (count 0 n (b - sh (q / 4)) (q % 4) j), value (first 0 n (b - sh (q / 4)) (q % 4) j + x) * store (xbase (n + 1) b + tri (off1 0 (n + 1) b (p / 4) + k) (off1 0 (n + 1) b (q / 4) + index (first 0 n (b - sh (q / 4)) (q % 4) j + x)))) = …
  have : off1 0 (n + 1) b (q / 4) ≤ off1 0 (n + 1) b (p / 4) := AIM.offs_mono _ (by omega)
  rw [if_neg (by omega)]
  --> ⊢ ∑ x ∈ range (count 0 n (b - sh (q / 4)) (q % 4) j), value (first 0 n (b - sh (q / 4)) (q % 4) j + x) * store (xbase (n + 1) b + tri (off1 0 (n + 1) b (p / 4) + k) (off1 0 (n + 1) b (q / 4) + index (first 0 n (b - sh (q / 4)) (q % 4) j + x))) = ∑ l ∈ range (mult 0 (n + 1) (b - sh (q / 4))), vec 0 n (b - AIM.sh (q / 4)) (q % 4) j l * window (n + 1) b (p / 4) (q / 4) k l
  exact L.dot hn (b := b - sh (q / 4)) (by omega) (s := q % 4) (by omega) (hj.trans_eq (sz _ _)) (window (n + 1) b (p / 4) (q / 4) k)

omit L hn hb in
lemma sum_back (P : AIM.Par) (b p u) (f : ℕ → ℝ) :
    ∑ r ∈ range 4, P.gt b p r u * f r = if back p u < 4 then P.gt b p (back p u) u * f (back p u) else 0 := by
  trans ∑ r ∈ range 4, if back p u = r then P.gt b p r u * f r else 0
  --> ⊢ ∑ r ∈ range 4, P.gt b p r u * f r = ∑ r ∈ range 4, if back p u = r then P.gt b p r u * f r else 0
  · refine AIM.sum_range_congr fun r hr => ?_
    --> r : ℕ;  hr : r < 4  ⊢ P.gt b p r u * f r = if back p u = r then P.gt b p r u * f r else 0
    by_cases e : AIM.sh (p % 4) + AIM.sh (p / 4) = AIM.sh r + AIM.sh u
    --> e : AIM.sh (p % 4) + AIM.sh (p / 4) = AIM.sh r + AIM.sh u
    · rw [if_pos]; simp only [back, sh_eq, e, Nat.add_right_cancel_iff]; /-> ⊢ (if AIM.sh r = AIM.sh 0 then 0 else if AIM.sh r = AIM.sh 1 then 1 else if AIM.sh r = AIM.sh 2 then 2 else if AIM.sh r = AIM.sh 3 then 3 else 4) = r -/ interval_cases r <;> rfl
    --> e : ¬AIM.sh (p % 4) + AIM.sh (p / 4) = AIM.sh r + AIM.sh u
    · simp [AIM.Par.gt, AIM.gate_sh e]
  --> ⊢ (∑ r ∈ range 4, if back p u = r then P.gt b p r u * f r else 0) = …
  · simp

omit L hn hb in
lemma loc_zero (P : AIM.Par) (b) {p q} (hp : p < 16) (hq : q < 16) (h : sh (p % 4) + sh (p / 4) ≠ sh (q % 4) + sh (q / 4)) :
    P.loc b p q = 0 := by
  refine sum_eq_zero fun l hl => ?_
  --> l : ℕ;  hl : l ∈ range 3
  --> ⊢ P.coef (AIM.par2 b p % 16) 3 l (p % 4) (q % 4) * AIM.fin ((b - AIM.sh (p / 4)) % 16) l (p / 4) (q / 4) = 0
  rw [mem_range] at hl; rw [sh_eq] at h
  --> h : AIM.sh (p % 4) + AIM.sh (p / 4) ≠ AIM.sh (q % 4) + AIM.sh (q / 4);  hl : l < 3
  by_cases e : AIM.sh l + AIM.sh (q / 4) = AIM.sh (p / 4)
  --> e : AIM.sh l + AIM.sh (q / 4) = AIM.sh (p / 4)
  · rw [AIM.coef_sh P (by simp) (by omega) (by omega) (by omega) (by rw [Nat.mod_eq_of_lt hl]; simp; omega), zero_mul]
  --> e : ¬AIM.sh l + AIM.sh (q / 4) = AIM.sh (p / 4)
  · rw [AIM.fin_sh hl (by omega) (by omega) e, mul_zero]

omit hb in
lemma Layout.lowerStep
    (h1 : ∀ b < A, psd (off1 0 n b 4) fun x y => if y < x then overlap_entry n b x y else if y = x then overlap_entry n b x y / 2 else 0)
    (h2 : ∀ b < A, psd (off2 n b 16) fun x y => if y < x then lower_entry n b x y else if y = x then lower_entry n b x y / 2 else 0) :
    AIM.LowerStep A ((model 0).par n) (mult 0 n) (mult 0 (n + 1)) (op 0 n · 3) (op 0 (n + 1) · 3) (window n) (window (n + 1)) (vec 0 n) := by
  refine ⟨fun b hb => triangle (h1 b hb) fun r hr i hi s hs j hj _ => ?_, fun b hb => triangle (h2 b hb) fun p hp i hi q hq j hj l => ?_⟩
  --> b : ℕ;  hb : b < A;  r : ℕ;  hr : r < 4;  i : ℕ;  hi : i < AIM.size (mult 0 n) b r;  s : ℕ
  --> hs : s < 4;  j : ℕ;  hj : j < AIM.size (mult 0 n) b s;  x✝ : s ≤ r  ⊢ (long)
  · refine (L.overlap hn hb hr hs hi hj).trans ?_
    rw [AIM.cong_symm _ _ _ _ (op_symm 0 (n + 1) b) j i]
    by_cases e : r = s <;> simp [e, eq_comm (a := s), op_symm _ _ _ j i] <;> ring
  --> b : ℕ;  hb : b < A;  p : ℕ;  hp : p < 16;  i : ℕ;  hi : i < AIM.sz2 (mult 0 n) b p;  q : ℕ
  --> hq : q < 16;  j : ℕ;  hj : j < AIM.sz2 (mult 0 n) b q;  l : q ≤ p  ⊢ (long)
  set P := (model 0).par n
  have e1 : ∑ u ∈ range 4, ∑ r ∈ range 4, ∑ s ∈ range 4, P.gt b q r u * P.gt b p s u * window n (b - AIM.sh u) r s j i =
      ∑ u ∈ range 4, ∑ r ∈ range 4, ∑ s ∈ range 4, P.gt b p r u * P.gt b q s u * window n (b - AIM.sh u) r s i j :=
    sum_congr rfl fun _ _ => sum_comm.trans (sum_congr rfl fun _ _ => sum_congr rfl fun _ _ => by rw [window_symm]; /-> x✝⁴ : x✝⁵ ∈ range 4;  x✝² : x✝³ ∈ range 4;  x✝ : x✝¹ ∈ range 4  ⊢ P.gt b q x✝¹ x✝⁵ * P.gt b p x✝³ x✝⁵ * window n (b - AIM.sh x✝⁵) x✝³ x✝¹ i j = P.gt b p x✝³ x✝⁵ * P.gt b q x✝¹ x✝⁵ * window n (b - AIM.sh x✝⁵) x✝³ x✝¹ i j -/ ring)
  have e2 : ∑ u ∈ range 4, ∑ r ∈ range 4, ∑ s ∈ range 4, P.gt b p r u * P.gt b q s u * window n (b - AIM.sh u) r s i j =
      ∑ u ∈ range 4, if back p u < 4 ∧ back q u < 4 then gate n (parent b p % 16) (p % 4) (p / 4) (back p u) u *
        gate n (parent b q % 16) (q % 4) (q / 4) (back q u) u * window n (b - sh u) (back p u) (back q u) i j else 0 := by
    refine sum_congr rfl fun u _ => ?_
    --> u : ℕ;  x✝ : u ∈ range 4
    --> ⊢ ∑ r ∈ range 4, ∑ s ∈ range 4, P.gt b p r u * P.gt b q s u * window n (b - AIM.sh u) r s i j = if back p u < 4 ∧ back q u < 4 then gate n (parent b p % 16) (p % 4) (p / 4) (back p u) u * gate n (parent b q % 16) (q % 4) (q / 4) (back q u) u * window n (b - sh u) (back p u) (back q u) i j else 0
    simp only [mul_assoc, ← mul_sum, sum_back]; simp only [ite_and, mul_ite, mul_zero]; /-> ⊢ (if back p u < 4 then if back q u < 4 then P.gt b p (back p u) u * (P.gt b q (back q u) u * window n (b - AIM.sh u) (back p u) (back q u) i j) else 0 else 0) = if back p u < 4 then if back q u < 4 then … * (… * …) else 0 else 0 -/ rfl
  have e3 : loc n = P.loc := rfl
  rw [e1, e2, AIM.cong_symm _ _ _ _ (window_symm (n + 1) b (q / 4) (p / 4)) j i, ← L.pull_eq hn hb hp l hi hj, ← off2_eq]
  simp only [lower_entry, part2_eq hp hi, part2_eq hq hj, Nat.add_sub_cancel_left, e3]
  by_cases e : sh (p % 4) + sh (p / 4) = sh (q % 4) + sh (q / 4)
  --> e : sh (p % 4) + sh (p / 4) = sh (q % 4) + sh (q / 4)  ⊢ (long)
  · rw [if_pos e, op_symm _ _ _ j i, show AIM.par2 b q = parent b p by rw [AIM.par2, parent, ← sh_eq]; /-> ⊢ b - sh (q / 4) - sh (q % 4) = b - sh (p / 4) - sh (p % 4) -/ omega,
      show AIM.par2 b p = parent b p from rfl]; ring
  --> e : ¬sh (p % 4) + sh (p / 4) = sh (q % 4) + sh (q / 4)  ⊢ (long)
  · rw [if_neg e, loc_zero P b hp hq e, loc_zero P b hq hp (Ne.symm e)]; ring

lemma Layout.excess_eq {l i j} (hl : l < 4) (hi : i < mult 1 (n + 1) b) (hj : j < mult 1 (n + 1) (b + sh (l % 3))) :
    excess n b l i j = op 1 (n + 1) b l i j - ((model 1).par n).image (mult 1 n) (op 1 n) (vec 1 n) b l i j := by
  refine congrArg _ ((L.table hn hb (t := 2) (by simp) hl hj hi image_at _ rfl image rfl).trans (AIM.sum_range_congr fun r hr => ?_))
  --> r : ℕ;  hr : r < 4
  --> ⊢ (have f := first 1 n b r i; have o := base 1 (label n b l) + j * rows 1 n b l + off1 1 n b r; ∑ p ∈ range (count 1 n b r i), value (f + p) * applied (o + index (f + p))) = ∑ s ∈ range 4, AIM.cong (AIM.size (mult 1 n) b r) (AIM.size (mult 1 n) (b + AIM.sh (l % 3)) s) (vec 1 n b r) (((model 1).par n).big (op 1 n) b l r s) (vec 1 n (b + AIM.sh (l % 3)) s) i j
  refine (L.dot' hn (by omega) hr hi fun k => applied (_ + k)).trans ?_
  --> ⊢ ∑ k ∈ range (AIM.size (mult 1 n) b r), vec 1 n b r i k * applied (… + k) = …
  simp only [AIM.cong]; rw [sum_comm]; refine AIM.sum_range_congr fun x hx => ?_
  --> x : ℕ;  hx : x < AIM.size (mult 1 n) b r
  --> ⊢ vec 1 n b r i x * applied (… + x) = ∑ x_1 ∈ range 4, vec 1 n b r i x * ∑ l_1 ∈ range (AIM.size (mult 1 n) (b + AIM.sh (l % 3)) x_1), vec 1 n (b + AIM.sh (l % 3)) x_1 j l_1 * ((model 1).par n).big (op 1 n) b l r x_1 x l_1
  rw [← mul_sum]
  --> ⊢ … = vec 1 n b r i x * ∑ i ∈ range 4, ∑ l_1 ∈ range (AIM.size (mult 1 n) (b + AIM.sh (l % 3)) i), vec 1 n (b + AIM.sh (l % 3)) i j l_1 * ((model 1).par n).big (op 1 n) b l r i x l_1
  refine congrArg _ ((L.table hn hb (t := 1) (x := off1 1 n b r + x) (by simp) hl hj (AIM.offs_lt hr hx) applied_at _ (add_assoc _ _ _) applied rfl).trans ?_)
  --> ⊢ applied_at n b l j (off1 1 n b r + x) = …
  simp only [applied_at, part1_eq hr hx, Nat.add_sub_cancel_left]
  --> ⊢ (∑ x_1 ∈ range 4, ∑ x_2 ∈ range 4, if coef 1 n ((b - sh r) % 16) x_2 l r x_1 = 0 then 0 else coef 1 n ((b - sh r) % 16) x_2 l r x_1 * ∑ x_3 ∈ range (count 1 n (b + sh (l % 3)) x_1 j), value (first 1 n (b + sh (l % 3)) x_1 j + x_3) * store (place (opbase 1 n (b - sh r) x_2) (mult 1 n (b - sh r + sh (x_2 % 3))) x_2 x (index (first 1 n (b + sh (l % 3)) x_1 j + x_3)))) = …
  refine AIM.sum_range_congr fun s hs => ?_
  --> s : ℕ;  hs : s < 4  ⊢ (long)
  have := AIM.sh_le (show l % 3 < 4 by omega)
  --> this : AIM.sh (l % 3) ≤ 16  ⊢ (long)
  refine Eq.trans ?_ (L.dot' hn (b := b + sh (l % 3)) (by rw [sh_eq]; omega) hs hj _)
  have z (c y : ℝ) : (if c = 0 then 0 else c * y) = c * y := by split_ifs with h <;> simp [h]
  simp only [z]; simp only [AIM.Par.big, mul_sum]; rw [sum_comm]
  exact sum_congr rfl fun _ _ => sum_congr rfl fun _ _ => mul_left_comm _ _ _

omit hb in
lemma Layout.upperStep (m0 : mult 1 (n + 1) 0 = 0) (h1 : ∀ b < A, psd (mult 1 (n + 1) b) fun i j => excess n b 3 i j)
    (h2 : ∀ b < A, psd (off1 1 (n + 1) b 4) fun x y => upper_entry n b x y) :
    AIM.UpperStep A ((model 1).par n) (mult 1 n) (mult 1 (n + 1)) (op 1 n) (op 1 (n + 1)) (vec 1 n) := by
  refine ⟨fun b hb x => (h1 b hb x).trans_eq (AIM.sum_range_congr fun i hi => AIM.sum_range_congr fun j hj => ?_), fun b hb => ?_⟩
  --> b : ℕ;  hb : b < A;  x : ℕ → ℝ;  i : ℕ;  hi : i < mult 1 (n + 1) b;  j : ℕ;  hj : j < mult 1 (n + 1) b
  --> ⊢ x i * (fun i j => excess n b 3 i j) i j * x j = x i * (fun i j => op 1 (n + 1) b 3 i j - ((model 1).par n).image (mult 1 n) (op 1 n) (vec 1 n) b 3 i j) i j * x j
  · dsimp only; /-> ⊢ x i * excess n b 3 i j * x j = x i * (op 1 (n + 1) b 3 i j - …) * x j -/ rw [L.excess_eq hn hb (by simp) hi hj]
  --> b : ℕ;  hb : b < A
  --> ⊢ AIM.BlockPSD 4 (AIM.size (mult 1 (n + 1)) b) fun u v i j => ∑ l ∈ range 3, AIM.fin ((b - AIM.sh u) % 16) l u v * (op 1 (n + 1) (b - AIM.sh u) l i j - ((model 1).par n).image (mult 1 n) (op 1 n) (vec 1 n) (b - AIM.sh u) l i j)
  have key u (hu : u < 4) i (hi : i < AIM.size (mult 1 (n + 1)) b u) v (hv : v < 4) j (hj : j < AIM.size (mult 1 (n + 1)) b v) :
      upper_entry n b (off1 1 (n + 1) b u + i) (off1 1 (n + 1) b v + j) = ∑ l ∈ range 3, AIM.fin ((b - AIM.sh u) % 16) l u v *
        (op 1 (n + 1) (b - AIM.sh u) l i j - ((model 1).par n).image (mult 1 n) (op 1 n) (vec 1 n) (b - AIM.sh u) l i j) := by
    simp only [upper_entry, part1_eq hu hi, part1_eq hv hj, Nat.add_sub_cancel_left, sh_eq, fin_eq]
    --> ⊢ (∑ x ∈ range 3, if AIM.sh x + AIM.sh v = AIM.sh u then AIM.fin ((b - AIM.sh u) % 16) x u v * excess n (b - AIM.sh u) x i j else 0) = …
    refine AIM.sum_range_congr fun l hl => ?_
    --> l : ℕ;  hl : l < 3
    --> ⊢ (if AIM.sh l + AIM.sh v = AIM.sh u then AIM.fin ((b - AIM.sh u) % 16) l u v * excess n (b - AIM.sh u) l i j else 0) = …
    split_ifs with e
    --> e : AIM.sh l + AIM.sh v = AIM.sh u
    --> ⊢ AIM.fin ((b - AIM.sh u) % 16) l u v * excess n (b - AIM.sh u) l i j = AIM.fin ((b - AIM.sh u) % 16) l u v * (op 1 (n + 1) (b - AIM.sh u) l i j - ((model 1).par n).image (mult 1 n) (op 1 n) (vec 1 n) (b - AIM.sh u) l i j)
    · simp only [AIM.size] at hi hj; split_ifs at hi hj; /-> h✝ : b % 16 = 0;  hi : i < 0;  hj : j < 0 -/ · omega
      --> h✝ : ¬b % 16 = 0;  hi : i < mult 1 (n + 1) (b - AIM.sh u);  hj : j < mult 1 (n + 1) (b - AIM.sh v)
      have : b - AIM.sh u ≠ 0 := fun h => by rw [h] at hi; /-> hi : i < mult 1 (n + 1) 0;  h : b - AIM.sh u = 0  ⊢ False -/ omega
      rw [L.excess_eq hn (by omega) (by omega) hi (hj.trans_eq (congrArg _ (by rw [Nat.mod_eq_of_lt hl, sh_eq]; /-> ⊢ b - AIM.sh v = b - AIM.sh u + AIM.sh l -/ omega)))]
    --> e : ¬AIM.sh l + AIM.sh v = AIM.sh u
    --> ⊢ 0 = AIM.fin ((b - AIM.sh u) % 16) l u v * (op 1 (n + 1) (b - AIM.sh u) l i j - ((model 1).par n).image (mult 1 n) (op 1 n) (vec 1 n) (b - AIM.sh u) l i j)
    · rw [AIM.fin_sh hl hu hv e, zero_mul]
  exact AIM.PSD.block (h2 b hb) fun u hu i hi v hv j hj _ => congrArg₂ _ (key u hu i hi v hv j hj) (key v hv j hj u hu i hi)

omit L hn hb in
theorem both (e1 : level = dlevel) (e2 : repulsion = drepulsion) (e3 : hybridization = dhybridization) (F : Facts) :
    Claim lower ∧ ¬Claim upper := by
  obtain ⟨⟨hM, hA⟩, poles, ⟨z0, z1⟩, miss, gram, amp, ⟨η0, η1⟩, q, orth, ends, tail, sec, m0, mN, ⟨o1, o2, o3⟩, ⟨f1, f2, f3⟩,
    l1, l2, l3, u1, u2, w1, w2, b0, b1, -⟩ := F
  --> hM : 0 < M;  hA : 16 < A
  --> poles : ∀ z < 2, ∀ i < M + 1, 0 < pole z i ∧ pole z i ≠ 2 ∧ ∀ j < i, pole z j ≠ pole z i
  --> z0 : energy 0 0 = 0;  z1 : ∀ j < M, j = 0 ∨ energy 0 j ≠ 0
  --> miss : |∑ k ∈ range (M + 1), missed k * ∑ l ∈ range (M + 1), missed l * raw 0 k l 0| < (↑M ^ 3 * eta) ^ 2
  --> gram : ∀ i < M, ∀ j < M, ∀ z < 2, |stretch z i * stretch z j * overlap 0 z i j - delta i j| < eta ∧ |overlap 1 z i j - if i = j then energy z i else 0| < eta
  --> amp : ∀ j < M, |rawshape 1 1 j 0 0 + rawshape 1 1 j 0 1 - amplitude 1 j| < eta;  η0 : 0 ≤ eta
  --> η1 : ↑N * eta ≤ 1 / 2
  --> q : ∀ z < 2, rotation z 0 0 = 1 ∧ ∀ i < N, rotation z 0 (i + 1) = 0 ∧ rotation z (i + 1) 0 = 0
  --> orth : ∀ z < 2, ∀ i < N, ∀ j < N, |∑ k ∈ range N, rotation z (k + 1) (i + 1) * rotation z (k + 1) (j + 1) - delta i j| ≤ eta
  --> ends : ∀ z < 2, 0 < right z N ∧ onsite z N = 0 ∧ reserve z N = 0
  --> tail : ∀ z < 2, ∀ n < N, n = 0 ∨ (psd (N + 1 - n) fun i j => filled z n i j) ∧ (psd (N + 1 - n) fun i j => hopping z (n + i) (n + j) + filled z n i j) ∧ 2 * ∑ i ∈ range (N + 1 - n), filled z n i i ≤ reserve z n
  --> sec : ∀ z < 2, ∀ n < N + 1, ∀ a < A, mult z n a = 0 ∨ 0 < a % 16 ∧ a % 16 + 2 < 15 ∧ a + 16 * 2 < A
  --> m0 : ∀ z < 2, ∀ a < A, mult z 0 a = if a = 1 then 1 else 0;  mN : ∀ a < A, mult 0 N a = 0
  --> o1 : op 0 0 1 3 0 0 = 1;  o2 : op 1 0 1 3 0 0 = 1;  o3 : op 1 0 1 0 0 0 = 0;  f1 : final < A
  --> f2 : 0 < mult 1 N final;  f3 : op 1 N final 0 0 0 < 0
  --> l1 : ∀ n < N, ∀ b < A, ∀ s < 4, ∀ i < size1 0 n b s, ∀ p < count 0 n b s i, index (first 0 n b s i + p) < mult 0 (n + 1) b
  --> l2 : ∀ n < N, ∀ b < A + 16, ∀ s < 4, ∀ i < mult 1 (n + 1) b, ∀ p < count 1 n b s i, index (first 1 n b s i + p) < size1 1 n b s
  --> l3 : ∀ t < 3, ∀ n < N, ∀ b < A, ∀ l < 4, ∀ p < columns t n b l * rows t n b l, locate t (base t (label n b l) + p) = label n b l
  --> u1 : ∀ n < N, ∀ b < A, psd (mult 1 (n + 1) b) fun i j => excess n b 3 i j
  --> u2 : ∀ n < N, ∀ b < A, psd (off1 1 (n + 1) b 4) fun x y => upper_entry n b x y
  --> w1 : ∀ n < N, ∀ b < A, psd (off1 0 n b 4) fun x y => if y < x then overlap_entry n b x y else if y = x then overlap_entry n b x y / 2 else 0
  --> w2 : ∀ n < N, ∀ b < A, psd (off2 n b 16) fun x y => if y < x then lower_entry n b x y else if y = x then lower_entry n b x y / 2 else 0
  --> b0 : lower ≤ middle 0 - slack 0;  b1 : middle 1 + slack 1 ≤ upper
  have L : Layout := ⟨l1, l2, l3⟩
  have good z (hz : z < 2) : (model z).Good :=
    ⟨Nat.add_pos_left hM _, (ends z hz).1, (ends z hz).2.1, (ends z hz).2.2, fun n hn => (tail z hz n hn).imp id fun h => ⟨filled z n, h⟩⟩
  have S z (hz : z < 2) n (hn : n < N + 1) : AIM.Sectors 2 A (mult z n) := fun a ha => (sec z hz n hn a ha).resolve_left
  have s1 z j i : shape 1 z j i 0 = chi z j i 0 := by rw [shape, if_neg (by omega), if_pos (by omega)]
  have s2 z j i : shape (2 * 1) z j i 0 = AIM.times M (pole z) (chi z j · 0) i := by rw [shape, if_pos rfl, tchi_eq]
  have R z (hz : z < 2) : AIM.Reduction (model z) M eta (mismatch z) (pole z) (energy z) (amplitude z)
      (fun j i => stretch z j * shape 0 z j i 0) (chi z · · 0) (rotation z) := by
    refine ⟨rfl, hM, e2.symm, poles z hz, ⟨η0, η1, (q z hz).1, (q z hz).2, orth z hz, by rw [e1, e3]; /-> ⊢ (6 * ↑(M + M) * eta * (AIM.total (M + M + 1) (model z).K + AIM.total (M + M + 1) (AIM.starK M dlevel (-dhybridization) (energy z) (amplitude z))) + 2 * AIM.total (M + M + 1) fun i j => AIM.starK M dlevel (-dhybridization) (energy z) (amplitude z) i j - AIM.cong (M + M + 1) (M + M + 1) (rotation z) (model z).K (rotation z) i j) ≤ mismatch z -/ exact le_rfl⟩,
      fun j => by rw [chi, if_pos (.inr rfl), if_pos rfl], fun i hi j hj => ?_, fun i hi j hj => ?_⟩
    --> i : ℕ;  hi : i < M;  j : ℕ;  hj : j < M
    --> ⊢ |AIM.cong (M + 1) (M + 1) … (AIM.raw (pole z)) (fun j i => stretch z j * shape 0 z j i 0) i j - if i = j then 1 else 0| < eta
    · refine lt_of_eq_of_lt (congrArg (|· - _|) ?_) (gram i hi j hj z hz).1
      --> ⊢ … = stretch z i * stretch z j * overlap 0 z i j
      simp only [overlap_eq (poles z hz), AIM.cong, mul_sum, Nat.mul_zero]
      --> ⊢ ∑ x ∈ range (M + 1), ∑ i_1 ∈ range (M + 1), stretch z i * shape 0 z i x 0 * (stretch z j * shape 0 z j i_1 0 * AIM.raw (pole z) x i_1) = ∑ x ∈ range (M + 1), ∑ i_1 ∈ range (M + 1), stretch z i * stretch z j * (shape 0 z i x 0 * (shape 0 z j i_1 0 * AIM.raw (pole z) x i_1))
      exact sum_congr rfl fun _ _ => sum_congr rfl fun _ _ => by ring
    --> i : ℕ;  hi : i < M;  j : ℕ;  hj : j < M
    --> ⊢ |AIM.cong (M + 1) (M + 1) (fun i => AIM.times M (pole z) fun x2 => chi z i x2 0) (AIM.raw (pole z)) (fun x1 x2 => chi z x1 x2 0) i j - if i = j then energy z i else 0| < eta
    · simpa only [overlap_eq (poles z hz), s1, s2] using (gram i hi j hj z hz).2
  have sl z : AIM.slack M eta (mismatch z) (energy z) = slack z := by rw [AIM.slack, e3]; /-> ⊢ mismatch z + 2 * eta * (∑ j ∈ range M, |energy z j| + (2 * ↑M ^ 2 * (6 * ↑M + 1) + 4 * |dhybridization| * ↑M * (↑M * ↑M + ↑M + 1))) = slack z -/ rfl
  constructor
  --> ⊢ Claim lower
  · refine (R 0 two_pos).claim missed (fun _ => by rw [missed, delta]) ?_ (fun j hj i => ?_) (fun _ g hg => (good 0 two_pos).lower _ (m := mult 0) (G := (op 0 · · 3))
      (X := window) (W := vec 0) (S 0 two_pos) (op_symm 0) (fun n hn => L.lowerStep hn (w1 n hn) (w2 n hn)) hA (m0 0 two_pos) o1
      (fun _ _ _ _ _ => if_pos rfl) mN hg) (sl 0 ▸ b0)
    --> ⊢ |AIM.cong (M + 1) (M + 1) (fun x => missed) (AIM.raw (pole 0)) (fun x => missed) 0 0| < (↑M ^ 3 * eta) ^ 2
    · refine lt_of_eq_of_lt (congrArg abs ?_) miss
      --> ⊢ … = ∑ k ∈ range (M + 1), missed k * ∑ l ∈ range (M + 1), missed l * raw 0 k l 0
      exact AIM.sum_range_congr fun k hk => congrArg _ (AIM.sum_range_congr fun l hl => by rw [(raw_eq (poles 0 two_pos) hk hl).1])
    --> j : ℕ;  hj : j < M;  i : ℕ
    --> ⊢ AIM.times M (pole 0) (fun x2 => chi 0 j x2 0) i = energy 0 j * (stretch 0 j * shape 0 0 j i 0)
    by_cases j0 : j = 0
    --> j0 : j = 0
    · simp [AIM.times, chi, j0, z0]
    --> j0 : ¬j = 0
    · rw [stretch, if_pos ⟨rfl, j0⟩, shape, if_neg (by omega), if_neg (by omega), if_neg j0, tchi_eq, ← mul_assoc,
        mul_one_div_cancel ((z1 j hj).resolve_left j0), one_mul]
  --> ⊢ ¬Claim upper
  · have R := R 1 one_lt_two
    --> R : AIM.Reduction (model 1) M eta (mismatch 1) (pole 1) (energy 1) (amplitude 1) (fun j i => stretch 1 j * shape 0 1 j i 0) (fun x1 x2 => chi 1 x1 x2 0) (rotation 1)
    have e j i : stretch 1 j * shape 0 1 j i 0 = chi 1 j i 0 := by
      rw [stretch, if_neg (by omega), shape, if_neg (by omega), if_pos (by omega), one_mul]
    have sy i : AIM.raw (pole 1) 0 i = AIM.raw (pole 1) i 0 := by simp [AIM.raw]
    simp only [e] at R
    --> R : AIM.Reduction (model 1) M eta (mismatch 1) (pole 1) (energy 1) (amplitude 1) (fun j i => chi 1 j i 0) (fun j i => chi 1 j i 0) (rotation 1)
    simp only [rawshape_eq (poles 1 one_lt_two) _ _ (Nat.succ_pos _), s1, sy] at amp
    --> amp : ∀ j < M, |∑ x ∈ range (M + 1), chi 1 j x 0 * AIM.raw (pole 1) x 0 - amplitude 1 j| < eta
    refine R.not_claim amp (fun _ g hg => (good 1 one_lt_two).upper _ (m := mult 1) (Op := op 1) (V := vec 1)
      (S 1 one_lt_two) (op_symm 1) (fun n (hn : n < N) => L.upperStep hn ?_ (u1 n hn) (u2 n hn)) hA (m0 1 one_lt_two) o2 o3 f1 f2 f3 hg) (sl 1 ▸ b1)
    --> x✝ : ℕ;  g : ℕ → EuclideanSpace ℝ (Fin (x✝ + 1));  hg : AIM.ON ((model 1).N + 1) g;  n : ℕ
    --> hn : n < N  ⊢ mult 1 (n + 1) 0 = 0
    have := sec 1 one_lt_two (n + 1) (by omega) 0 (by omega); /-> this : mult 1 (n + 1) 0 = 0 ∨ 0 < 0 % 16 ∧ 0 % 16 + 2 < 15 ∧ 0 + 16 * 2 < A -/ omega

end Numerics
end

theorem main : Facts → Claim (-0.99255302638126982715927353) ∧ ¬Claim (-0.99255302638126982715197445) :=
  Numerics.both (by norm_num [level, Numerics.dlevel]) (by norm_num [repulsion, Numerics.drepulsion])
    (by norm_num [hybridization, Numerics.dhybridization])
```
